# Electron affinity of C₂H₂NO: bounds proved in Lean

## Problem

I want rigorous lower and upper bounds on the energy that it takes to detach an electron from the ion C₂H₂NO⁻ (SMILES [CH-]=C=NO), in hartree. That is the ground-state energy with 29 electrons minus that with 30, at the same positions of the nuclei. The Hamiltonian is the nonrelativistic Coulomb one, with fixed point nuclei, and each energy includes their repulsion. The Lean file below gives their positions in bohr. Each energy is the infimum over states of every spin, whether or not all the electrons are bound.

## Result

The exact value is between 0 and 2.03.

## The claim in Lean 4

```lean
import Mathlib

open MeasureTheory

abbrev Space := EuclideanSpace ℝ (Fin 3)

/-- `N` quantum particles: their masses, their potential energy, and a condition on their wave function. -/
structure Particles (N : ℕ) where
  mass : Fin N → ℝ
  potential : (Fin N → Space) → ℝ
  Allowed : ((Fin N → Space) → ℝ) → Prop

def Particles.IsState {N : ℕ} (S : Particles N) (ψ : (Fin N → Space) → ℝ) : Prop :=
  ContDiff ℝ (⊤ : ℕ∞) ψ ∧ HasCompactSupport ψ ∧ S.Allowed ψ ∧ ∫ x, ψ x ^ 2 = 1

noncomputable def kinetic {N : ℕ} (mass : Fin N → ℝ) (ψ : (Fin N → Space) → ℝ)
    (x : Fin N → Space) : ℝ :=
  ∑ i, ∑ k, fderiv ℝ ψ x (Pi.single i (EuclideanSpace.single k 1)) ^ 2 / (2 * mass i)

noncomputable def Particles.energy {N : ℕ} (S : Particles N) (ψ : (Fin N → Space) → ℝ) : ℝ :=
  ∫ x, (kinetic S.mass ψ x + S.potential x * ψ x ^ 2)

noncomputable def Particles.groundEnergy {N : ℕ} (S : Particles N) : ℝ :=
  sInf (S.energy '' {ψ | S.IsState ψ})

/-- The Pauli principle for electrons, of which the first `up` have spin up and the rest spin down. -/
def Pauli {N : ℕ} (up : ℕ) (ψ : (Fin N → Space) → ℝ) : Prop :=
  ∀ i j : Fin N, i ≠ j → (i.val < up ↔ j.val < up) → ∀ x, ψ (x ∘ Equiv.swap i j) = -ψ x

/-- The Coulomb energy of electrons at `x`, among nuclei given as (charge, position). -/
noncomputable def coulomb {N : ℕ} (nuclei : List (ℝ × Space)) (x : Fin N → Space) : ℝ :=
  ∑ i, ((∑ j ∈ Finset.Iio i, 1 / ‖x i - x j‖) - (nuclei.map fun n => n.1 / ‖x i - n.2‖).sum)

/-- The Coulomb repulsion of the nuclei, with each pair counted once. -/
noncomputable def nuclearRepulsion : List (ℝ × Space) → ℝ
  | [] => 0
  | n :: rest => (rest.map fun m => n.1 * m.1 / ‖n.2 - m.2‖).sum + nuclearRepulsion rest

/-- `N` electrons, `up` of them with spin up, among fixed nuclei. -/
noncomputable def molecule (N up : ℕ) (nuclei : List (ℝ × Space)) : Particles N where
  mass _ := 1
  potential x := coulomb nuclei x + nuclearRepulsion nuclei
  Allowed := Pauli up

/-- The same particles, with a further condition on their wave function. -/
def Particles.restrict {N : ℕ} (S : Particles N) (P : ((Fin N → Space) → ℝ) → Prop) : Particles N :=
  { S with Allowed := fun ψ => S.Allowed ψ ∧ P ψ }

/-- The same particles, with `V` added to their potential energy. -/
def Particles.perturb {N : ℕ} (S : Particles N) (V : (Fin N → Space) → ℝ) : Particles N :=
  { S with potential := fun x => S.potential x + V x }

/-- The energy levels, by the min-max principle. They are counted from 0, with multiplicity. -/
noncomputable def Particles.level {N : ℕ} (S : Particles N) (k : ℕ) : ℝ :=
  sInf {E | ∃ ψ : Fin (k + 1) → (Fin N → Space) → ℝ, ∀ c : Fin (k + 1) → ℝ, ∑ a, c a ^ 2 = 1 →
    S.IsState (∑ a, c a • ψ a) ∧ S.energy (∑ a, c a • ψ a) ≤ E}

noncomputable def mean {N : ℕ} (f ψ : (Fin N → Space) → ℝ) : ℝ :=
  ∫ x, f x * ψ x ^ 2

/-- The value of `A` in the ground state, or its least value if there are several: the lower limit of
`A ψ` as the energy of `ψ` tends to the lowest. -/
noncomputable def Particles.groundValue {N : ℕ} (S : Particles N) (A : ((Fin N → Space) → ℝ) → ℝ) : ℝ :=
  sSup {a | ∃ ε > 0, ∀ ψ, S.IsState ψ → S.energy ψ ≤ S.groundEnergy + ε → a ≤ A ψ}

noncomputable def nuclei : List (ℝ × Space) :=
  [(6, !₂[0.303, 0.412, -3.541]), (6, !₂[-0.19, -0.223, -1.334]), (7, !₂[0.002, -1.156, 0.885]),
   (8, !₂[-0.044, 0.804, 2.986]), (1, !₂[-0.776, 0.769, -5.224]), (1, !₂[0.434, -0.245, 4.389])]

noncomputable def quantity : ℝ :=
  (molecule 29 15 nuclei).groundEnergy
    - (molecule 30 15 nuclei).groundEnergy

def Claim (bound : ℝ) : Prop :=
  bound ≤ quantity
```

## Numerical facts

These assertions were checked in ball arithmetic. The proof assumes them, as the proposition `Facts` about exact real numbers, with their definitions in the namespace `Numerics`. A body of `...` stands for an array in the certificate.

```python
# Left out here: 111 repetitive lines, which define qm_choices, qm_swap, qm_perms, qm_perm, qm_perm_sign, qm_cell, qm_below_gaussian, qm_below_shell, qm_below_soft, qm_below_power, qm_below_poles, qm_gauss_derivative and more.

def gD(k: Nat, l: Nat, a: Real, x: Real) -> Real:
    return x**l if k == 0 else (0 if l == 0 else l * gD(k-1, l-1, a, x)) + a * gD(k-1, l+1, a, x)

def gco(l: Nat, a: Real, m: Real, h: Real, k: Nat) -> Real:
    return exp(-a*m**2) * gD(k, l, -2*a, m) * h**k / factorial(k)

def grem(l: Nat, a: Real, m: Real, h: Real, k: Nat) -> Real:
    return exp(-a*max(abs(m)-h, 0)**2) * gD(k, l, 2*a, abs(m)+h) * h**k / factorial(k)

# Taylor coefficients (k < 5) and remainder (k = 5) of x^l exp(-a x^2) on m +- h.
def atom(l: Nat, a: Real, m: Real, h: Real, k: Nat) -> Real:
    return (0 if k < 5 else grem(l, a, m, h, 0)) if 2.3456789 < a*h*(h+abs(m)/2) else (gco(l, a, m, h, k) if k < 5 else abs(gco(l, a, m, h, 5)) + grem(l, a, m, h, 6))

def atomf(l: Nat, a: Real, m: Real, h: Real, k: Nat) -> Real:
    return atom(l, a, m, h, k) + (0 if k < 5 else 2 / 10000000000000000000000000000000000000000)

def nz(a: Nat) -> Real:
    return real(6) if a == 0 else real(6) if a == 1 else real(7) if a == 2 else real(8) if a == 3 else real(1)

def nx(a: Nat, k: Nat) -> Real:
    return (0.303 if k == 0 else 0.412 if k == 1 else -3.541) if a == 0 else (-0.19 if k == 0 else -0.223 if k == 1 else -1.334) if a == 1 else (0.002 if k == 0 else -1.156 if k == 1 else 0.885) if a == 2 else (-0.044 if k == 0 else 0.804 if k == 1 else 2.986) if a == 3 else (-0.776 if k == 0 else 0.769 if k == 1 else -5.224) if a == 4 else (0.434 if k == 0 else -0.245 if k == 1 else 4.389)

rtpi = sqrt(pi)

def tri0(a: Real, b: Real, c: Real, d: Real, u: Real, v: Real) -> Real:
    r = a + b + c
    return exp(-((a*b*d + c*(a*u + b*v)) / r)) / (r * sqrt(r))

def tri1(a: Real, b: Real, c: Real, d: Real, u: Real, v: Real) -> Real:
    r = a + b + c
    e = (a*b*d + c*(a*u + b*v)) / r
    return exp(-e) / (r * sqrt(r)) * b * (4*b*(a*d + c*v - e + 1.5) / r - 6)

def tri2(a: Real, b: Real, c: Real, d: Real, u: Real, v: Real) -> Real:
    r = a + b + c
    e = (a*b*d + c*(a*u + b*v)) / r
    U = (b*d + c*u - e + 1.5) / r
    V = (a*d + c*v - e + 1.5) / r
    return exp(-e) / (r * sqrt(r)) * a * b * ((4*a*U - 6) * (4*b*V - 6) + 16*a*b / r * (U + V - d - 1.5 / r))

def ha(p: Nat) -> Real: ...
def hc(p: Nat, k: Nat) -> Real: ...
def hC(s: Nat, i: Nat, p: Nat) -> Real: ...
def hn() -> Nat: ...

@table(hn(), hn(), 3)
def hP(p: Nat, q: Nat, k: Nat) -> Real:
    return (ha(p) * hc(p, k) + ha(q) * hc(q, k)) / (ha(p) + ha(q))

@table(hn(), hn())
def hK(p: Nat, q: Nat) -> Real:
    return prod(qm_product(ha(p), hc(p, k), 0, ha(q), hc(q, k), 0, 0) for k in range(3))

@table(hn(), hn())
def hS(p: Nat, q: Nat) -> Real:
    return prod(qm_overlap(ha(p), hc(p, k), 0, ha(q), hc(q, k), 0) for k in range(3))

def hh(p: Nat, q: Nat) -> Real:
    return sum(prod(qm_slopes(ha(p), hc(p, j), 0, ha(q), hc(q, j), 0) if j == k else qm_overlap(ha(p), hc(p, j), 0, ha(q), hc(q, j), 0) for j in range(3)) / 2 for k in range(3)) - sum(nz(a) * (2 * pi / (ha(p) + ha(q)) * hK(p, q) * boys(0, (ha(p) + ha(q)) * sum((hP(p, q, k) - nx(a, k))**2 for k in range(3)))) for a in range(6))

def hG(p: Nat, q: Nat, r: Nat, s: Nat) -> Real:
    a = ha(p) + ha(q)
    b = ha(r) + ha(s)
    return 2 * pi**2 * sqrt(pi / (a + b)) / (a * b) * hK(p, q) * hK(r, s) * boys(0, a * b / (a + b) * sum((hP(p, q, k) - hP(r, s, k))**2 for k in range(3)))

@table(2, 15, 15)
def hW(s: Nat, i: Nat, j: Nat) -> Real:
    return sum(hC(s, j, p) * sum(hS(p, q) * hC(s, i, q) for q in range(hn())) for p in range(hn())) - sum(hW(s, k, j) * hW(s, k, i) / hW(s, k, k) for k in range(i))

@table(2, 15, hn())
def hU(s: Nat, i: Nat, p: Nat) -> Real:
    return (hC(s, i, p) - sum(hW(s, k, i) / sqrt(hW(s, k, k)) * hU(s, k, p) for k in range(i))) / sqrt(hW(s, i, i))

@table(2, hn(), hn())
def hD(s: Nat, p: Nat, q: Nat) -> Real:
    return sum(hU(s, i, p) * hU(s, i, q) for i in range(15 - s))

def hX(p: Nat, q: Nat, r: Nat, s: Nat) -> Real:
    return (hD(0, p, q) + hD(1, p, q)) * (hD(0, r, s) + hD(1, r, s)) - hD(0, p, s) * hD(0, q, r) - hD(1, p, s) * hD(1, q, r)

def hY(p: Nat, q: Nat, r: Nat, s: Nat) -> Real:
    return hX(p, q, r, s) if p == q else hX(p, q, r, s) + hX(q, p, r, s)

@table(hn(), hn())
def hJ(p: Nat, q: Nat) -> Real:
    return sum((hY(p, q, r, s) if r == s else hY(p, q, r, s) + hY(p, q, s, r)) * hG(p, q, r, s) for r in range(hn()) for s in range(r + 1)) if q <= p else 0

assert all(0 < ha(p) for p in range(hn()))
assert all(0 < hW(s, i, i) for s in range(2) for i in range(15 - s))
assert show(sum((hD(0, p, q) + hD(1, p, q)) * hh(p, q) for p in range(hn()) for q in range(hn())) + sum(hJ(p, q) for p in range(hn()) for q in range(p + 1)) / 2) <= -299.744

def An() -> Nat: ...
def Ac(t: Nat) -> Real: ...
def Ae(t: Nat) -> Real: ...
def Ax(t: Nat, k: Nat) -> Real: ...
def Bn() -> Nat: ...
def Bc(t: Nat) -> Real: ...
def Be(t: Nat) -> Real: ...
def Bx(t: Nat, k: Nat) -> Real: ...
def Cn() -> Nat: ...
def Cc(t: Nat) -> Real: ...
def Ce(t: Nat) -> Real: ...
def Cx(t: Nat, k: Nat) -> Real: ...
def Dn() -> Nat: ...
def Dc(t: Nat) -> Real: ...
def De(t: Nat) -> Real: ...
def Dx(t: Nat, k: Nat) -> Real: ...
def Pn() -> Nat: ...
def Pc(t: Nat) -> Real: ...
def Pe(t: Nat) -> Real: ...
def Px(t: Nat, k: Nat) -> Real: ...
def pe(e: Nat) -> Real: ...
def pt(a: Nat, e: Nat) -> Real: ...
def se(e: Nat) -> Real: ...
def st(a: Nat, e: Nat) -> Real: ...
def ke(e: Nat) -> Real: ...
def kR(a: Nat, l: Nat, k: Nat, e: Nat) -> Real: ...
def kZ(a: Nat, l: Nat, k: Nat, m: Nat) -> Real: ...
def ve(e: Nat) -> Real: ...
def vc(e: Nat) -> Real: ...
def de(e: Nat) -> Real: ...
def dc(e: Nat) -> Real: ...
def kap() -> Real: ...
def chem() -> Real: ...
def ion() -> Real: ...
def pn() -> Nat: ...
def sn() -> Nat: ...
def vn() -> Nat: ...
def dn() -> Nat: ...
def kn(l: Nat) -> Nat: ...
def Vn_() -> Nat:
    return 6 * vn()
def Vc(t: Nat) -> Real:
    return nz(t // vn()) * vc(t % vn())
def Ve(t: Nat) -> Real:
    return ve(t % vn())
def Vx(t: Nat, k: Nat) -> Real:
    return nx(t // vn(), k)
def En_() -> Nat:
    return 6 * dn()
def Ec(t: Nat) -> Real:
    return nz(t // dn()) * dc(t % dn())
def Ee(t: Nat) -> Real:
    return de(t % dn())
def Ex(t: Nat, k: Nat) -> Real:
    return nx(t // dn(), k)
@table(Pn())
def Lc(t: Nat) -> Real:
    return 2 * Pe(t) * Pc(t)
def pl(l: Nat, t: Nat) -> Real:
    return ((real(1) if t == 0 else real(0)) if l == 0 else (real(1) if t == 1 else real(0)) if l == 1 else ((3 / 2) if t == 2 else (-1 / 2) if t == 0 else real(0)) if l == 2 else ((5 / 2) if t == 3 else (-3 / 2) if t == 1 else real(0)) if l == 3 else ((35 / 8) if t == 4 else (-15 / 4) if t == 2 else (3 / 8) if t == 0 else real(0)) if l == 4 else ((63 / 8) if t == 5 else (-35 / 4) if t == 3 else (15 / 8) if t == 1 else real(0)) if l == 5 else ((231 / 16) if t == 6 else (-315 / 16) if t == 4 else (105 / 16) if t == 2 else (-5 / 16) if t == 0 else real(0)) if l == 6 else real(0))
def yw(l: Nat, m: Nat) -> Real:
    return ((real(1) if m == 0 else real(0)) if l == 0 else (real(1) if m == 0 else real(1) if m == 1 else real(1) if m == 2 else real(0)) if l == 1 else (real(1) if m == 0 else (1 / 3) if m == 1 else (1 / 3) if m == 2 else (1 / 12) if m == 3 else (1 / 12) if m == 4 else real(0)) if l == 2 else (real(1) if m == 0 else (1 / 6) if m == 1 else (1 / 6) if m == 2 else (1 / 60) if m == 3 else (1 / 60) if m == 4 else (1 / 360) if m == 5 else (1 / 360) if m == 6 else real(0)) if l == 3 else (real(1) if m == 0 else (1 / 10) if m == 1 else (1 / 10) if m == 2 else (1 / 180) if m == 3 else (1 / 180) if m == 4 else (1 / 2520) if m == 5 else (1 / 2520) if m == 6 else (1 / 20160) if m == 7 else (1 / 20160) if m == 8 else real(0)) if l == 4 else (real(1) if m == 0 else (1 / 15) if m == 1 else (1 / 15) if m == 2 else (1 / 420) if m == 3 else (1 / 420) if m == 4 else (1 / 10080) if m == 5 else (1 / 10080) if m == 6 else (1 / 181440) if m == 7 else (1 / 181440) if m == 8 else (1 / 1814400) if m == 9 else (1 / 1814400) if m == 10 else real(0)) if l == 5 else (real(1) if m == 0 else (1 / 21) if m == 1 else (1 / 21) if m == 2 else (1 / 840) if m == 3 else (1 / 840) if m == 4 else (1 / 30240) if m == 5 else (1 / 30240) if m == 6 else (1 / 907200) if m == 7 else (1 / 907200) if m == 8 else (1 / 19958400) if m == 9 else (1 / 19958400) if m == 10 else (1 / 239500800) if m == 11 else (1 / 239500800) if m == 12 else real(0)) if l == 6 else real(0))
def yc0_0(i: Nat, j: Nat) -> Real:
    return (real(1) if 7 * i + j == 0 else real(0))
def yc1_0(i: Nat, j: Nat) -> Real:
    return (real(1) if 7 * i + j == 0 else real(0))
def yc1_1(i: Nat, j: Nat) -> Real:
    return ((-1) if 7 * i + j == 7 else real(0))
def yc1_2(i: Nat, j: Nat) -> Real:
    return ((-1) if 7 * i + j == 1 else real(0))
def yc2_0(i: Nat, j: Nat) -> Real:
    return ((-1 / 2) if 7 * i + j == 14 else (-1 / 2) if 7 * i + j == 2 else real(1) if 7 * i + j == 0 else real(0))
def yc2_1(i: Nat, j: Nat) -> Real:
    return ((-3) if 7 * i + j == 7 else real(0))
def yc2_2(i: Nat, j: Nat) -> Real:
    return ((-3) if 7 * i + j == 1 else real(0))
def yc2_3(i: Nat, j: Nat) -> Real:
    return (real(3) if 7 * i + j == 14 else (-3) if 7 * i + j == 2 else real(0))
def yc2_4(i: Nat, j: Nat) -> Real:
    return (real(6) if 7 * i + j == 8 else real(0))
def yc3_0(i: Nat, j: Nat) -> Real:
    return ((-3 / 2) if 7 * i + j == 14 else (-3 / 2) if 7 * i + j == 2 else real(1) if 7 * i + j == 0 else real(0))
def yc3_1(i: Nat, j: Nat) -> Real:
    return ((3 / 2) if 7 * i + j == 21 else (3 / 2) if 7 * i + j == 9 else (-6) if 7 * i + j == 7 else real(0))
def yc3_2(i: Nat, j: Nat) -> Real:
    return ((3 / 2) if 7 * i + j == 15 else (3 / 2) if 7 * i + j == 3 else (-6) if 7 * i + j == 1 else real(0))
def yc3_3(i: Nat, j: Nat) -> Real:
    return (real(15) if 7 * i + j == 14 else (-15) if 7 * i + j == 2 else real(0))
def yc3_4(i: Nat, j: Nat) -> Real:
    return (real(30) if 7 * i + j == 8 else real(0))
def yc3_5(i: Nat, j: Nat) -> Real:
    return ((-15) if 7 * i + j == 21 else real(45) if 7 * i + j == 9 else real(0))
# Left out here: 68 repetitive lines, which define yc3_6, yc4_0, yc4_1, yc4_2, yc4_3, yc4_4, yc4_5, yc4_6, yc4_7, yc4_8, yc5_0, yc5_1 and more.

def yc(l: Nat, m: Nat, i: Nat, j: Nat) -> Real:
    return ((yc0_0(i, j) if m == 0 else real(0)) if l == 0 else (yc1_0(i, j) if m == 0 else yc1_1(i, j) if m == 1 else yc1_2(i, j) if m == 2 else real(0)) if l == 1 else (yc2_0(i, j) if m == 0 else yc2_1(i, j) if m == 1 else yc2_2(i, j) if m == 2 else yc2_3(i, j) if m == 3 else yc2_4(i, j) if m == 4 else real(0)) if l == 2 else (yc3_0(i, j) if m == 0 else yc3_1(i, j) if m == 1 else yc3_2(i, j) if m == 2 else yc3_3(i, j) if m == 3 else yc3_4(i, j) if m == 4 else yc3_5(i, j) if m == 5 else yc3_6(i, j) if m == 6 else real(0)) if l == 3 else (yc4_0(i, j) if m == 0 else yc4_1(i, j) if m == 1 else yc4_2(i, j) if m == 2 else yc4_3(i, j) if m == 3 else yc4_4(i, j) if m == 4 else yc4_5(i, j) if m == 5 else yc4_6(i, j) if m == 6 else yc4_7(i, j) if m == 7 else yc4_8(i, j) if m == 8 else real(0)) if l == 4 else (yc5_0(i, j) if m == 0 else yc5_1(i, j) if m == 1 else yc5_2(i, j) if m == 2 else yc5_3(i, j) if m == 3 else yc5_4(i, j) if m == 4 else yc5_5(i, j) if m == 5 else yc5_6(i, j) if m == 6 else yc5_7(i, j) if m == 7 else yc5_8(i, j) if m == 8 else yc5_9(i, j) if m == 9 else yc5_10(i, j) if m == 10 else real(0)) if l == 5 else (yc6_0(i, j) if m == 0 else yc6_1(i, j) if m == 1 else yc6_2(i, j) if m == 2 else yc6_3(i, j) if m == 3 else yc6_4(i, j) if m == 4 else yc6_5(i, j) if m == 5 else yc6_6(i, j) if m == 6 else yc6_7(i, j) if m == 7 else yc6_8(i, j) if m == 8 else yc6_9(i, j) if m == 9 else yc6_10(i, j) if m == 10 else yc6_11(i, j) if m == 11 else yc6_12(i, j) if m == 12 else real(0)) if l == 6 else real(0))
@table(4, 7, 15, 7, 7)
def uc(a: Nat, l: Nat, e: Nat, i: Nat, j: Nat) -> Real:
    return sum(yw(l, m) * kZ(a, l, k, m) * kR(a, l, k, e) * yc(l, m, i, j) for k in range(kn(l)) for m in range(2 * l + 1))
zsq = sum(yw(l, m) * kZ(a, l, k, m)**2 for a in range(4) for l in range(7) for k in range(kn(l)) for m in range(2 * l + 1))
assert all(abs(Ax(t, k)) <= 100 and (Ae(t) == 0 or 1 / 30000 <= Ae(t)) for t in range(An()) for k in range(3))
assert all(abs(Bx(t, k)) <= 100 and (Be(t) == 0 or 1 / 30000 <= Be(t)) for t in range(Bn()) for k in range(3))
assert all(abs(Cx(t, k)) <= 100 and (Ce(t) == 0 or 1 / 30000 <= Ce(t)) for t in range(Cn()) for k in range(3))
assert all(abs(Dx(t, k)) <= 100 and (De(t) == 0 or 1 / 30000 <= De(t)) for t in range(Dn()) for k in range(3))
assert all(abs(Px(t, k)) <= 100 and (Pe(t) == 0 or 1 / 30000 <= Pe(t)) for t in range(Pn()) for k in range(3))
assert all(abs(Vx(t, k)) <= 100 and (Ve(t) == 0 or 1 / 30000 <= Ve(t)) for t in range(Vn_()) for k in range(3))
assert all(pe(t) == 0 or 1 / 30000 <= pe(t) for t in range(pn()))
assert all(se(t) == 0 or 1 / 30000 <= se(t) for t in range(sn()))
assert all(1 / 30000 <= ke(e) for l in range(7) for e in range(kn(l)))
assert all(0 <= yw(l, m) for l in range(7) for m in range(2 * l + 1))
assert all(abs(nx(a, k)) <= 100 for a in range(4) for k in range(3))
assert 0 < kap()

@table(5, 5, 5, 5, 5, 5)
def nodes(f: Nat, g: Nat, k: Nat, d: Nat, i: Nat, j: Nat) -> Real:
    return (f / 2 - 1)**i * (g / 2 - 1)**j * (k / 2 - 1)**(d - i - j)
def kI() -> Nat: ...
def km(k: Nat, q: Nat) -> Real: ...
def kh(k: Nat, q: Nat) -> Real: ...
@table(2, kI(), 8, 15, 6)
def kat(k: Nat, q: Nat, l: Nat, e: Nat, n: Nat) -> Real:
    return atomf(l, ke(e), km(k, q) - 0, kh(k, q), n)
@table(2, kI(), 4, 2, 7, 15, 6)
def kF(k: Nat, q: Nat, a: Nat, o: Nat, l: Nat, u: Nat, n: Nat) -> Real:
    return sum((kR(a, l, u, e) if n < 5 else abs(kR(a, l, u, e))) * kat(k, q, l + o, e, n) for e in range(kn(l)))
@table(2, kI(), 4, 2, 7, 15, 6)
def kFt(k: Nat, q: Nat, a: Nat, o: Nat, l: Nat, u: Nat, n: Nat) -> Real:
    return kF(k, q, a, o, l, u, 5) + sum(abs(kF(k, q, a, o, l, u, n + i)) for i in range(5 - n))
@table(kI(), 2, 7, 6)
def kP(q: Nat, o: Nat, l: Nat, n: Nat) -> Real:
    return sum((pl(l, e) if n < 5 else abs(pl(l, e))) * atom(e + o, 0, km(2, q), kh(2, q), n) for e in range(7))
@table(kI(), 2, 7, 6)
def kPt(q: Nat, o: Nat, l: Nat, n: Nat) -> Real:
    return kP(q, o, l, 5) + sum(abs(kP(q, o, l, n + i)) for i in range(5 - n))
@table(2, kI(), 4, 6)
def kp(k: Nat, q: Nat, a: Nat, n: Nat) -> Real:
    return sum((pt(a, e) if n < 5 else abs(pt(a, e))) * atomf(0, pe(e), km(k, q) - 0, kh(k, q), n) for e in range(pn()))
@table(2, kI(), 4, 6)
def kpt(k: Nat, q: Nat, a: Nat, n: Nat) -> Real:
    return kp(k, q, a, 5) + sum(abs(kp(k, q, a, n + i)) for i in range(5 - n))
@table(2, kI(), 4, 6)
def ks(k: Nat, q: Nat, a: Nat, n: Nat) -> Real:
    return sum((st(a, e) if n < 5 else abs(st(a, e))) * atomf(0, se(e), km(k, q) - 0, kh(k, q), n) for e in range(sn()))
@table(2, kI(), 4, 6)
def kst(k: Nat, q: Nat, a: Nat, n: Nat) -> Real:
    return ks(k, q, a, 5) + sum(abs(ks(k, q, a, n + i)) for i in range(5 - n))
@table(1, 6)
def k1_(q: Nat, n: Nat) -> Real:
    return real(1) if n == 0 else real(0)
@table(1, 6)
def k1_t(q: Nat, n: Nat) -> Real:
    return k1_(q, 5) + sum(abs(k1_(q, n + i)) for i in range(5 - n))
def kcell(a: Nat, q0: Nat, q1: Nat, q2: Nat) -> Nat:
    @table(5, 5, 5)
    def c0_(d: Nat, i: Nat, j: Nat) -> Real:
        return (sum(kF(0, q0, a, 0, l, u, i) * kF(1, q1, a, 0, l, u, j) * kP(q2, 0, l, d - i - j) for l in range(7) for u in range(kn(l)))) if i + j <= d else 0
    @table(5)
    def c0_n(d: Nat) -> Real:
        return sum(abs(c0_(d, i, j)) for i in range(d + 1) for j in range(d - i + 1))
    c0_r = sum(kFt(0, q0, a, 0, l, u, 5) * (kFt(1, q1, a, 0, l, u, 0) * kPt(q2, 0, l, 0)) + sum(abs(kF(0, q0, a, 0, l, u, i)) * (kFt(1, q1, a, 0, l, u, 5 - i) * kPt(q2, 0, l, 0) + sum(abs(kF(1, q1, a, 0, l, u, j)) * kPt(q2, 0, l, 5 - i - j) for j in range(5 - i))) for i in range(5)) for l in range(7) for u in range(kn(l)))
    @table(6)
    def c0_t(k: Nat) -> Real:
        return c0_r + sum(c0_n(k + i) for i in range(5 - k))
    @table(5, 5, 5)
    def c1_(d: Nat, i: Nat, j: Nat) -> Real:
        return (sum(kF(0, q0, a, 1, l, u, i) * kF(1, q1, a, 0, l, u, j) * kP(q2, 0, l, d - i - j) for l in range(7) for u in range(kn(l)))) if i + j <= d else 0
    @table(5)
    def c1_n(d: Nat) -> Real:
        return sum(abs(c1_(d, i, j)) for i in range(d + 1) for j in range(d - i + 1))
    c1_r = sum(kFt(0, q0, a, 1, l, u, 5) * (kFt(1, q1, a, 0, l, u, 0) * kPt(q2, 0, l, 0)) + sum(abs(kF(0, q0, a, 1, l, u, i)) * (kFt(1, q1, a, 0, l, u, 5 - i) * kPt(q2, 0, l, 0) + sum(abs(kF(1, q1, a, 0, l, u, j)) * kPt(q2, 0, l, 5 - i - j) for j in range(5 - i))) for i in range(5)) for l in range(7) for u in range(kn(l)))
    @table(6)
    def c1_t(k: Nat) -> Real:
        return c1_r + sum(c1_n(k + i) for i in range(5 - k))
    @table(5, 5, 5)
    def c2_(d: Nat, i: Nat, j: Nat) -> Real:
        return (sum(kF(0, q0, a, 0, l, u, i) * kF(1, q1, a, 1, l, u, j) * kP(q2, 0, l, d - i - j) for l in range(7) for u in range(kn(l)))) if i + j <= d else 0
    @table(5)
    def c2_n(d: Nat) -> Real:
        return sum(abs(c2_(d, i, j)) for i in range(d + 1) for j in range(d - i + 1))
    c2_r = sum(kFt(0, q0, a, 0, l, u, 5) * (kFt(1, q1, a, 1, l, u, 0) * kPt(q2, 0, l, 0)) + sum(abs(kF(0, q0, a, 0, l, u, i)) * (kFt(1, q1, a, 1, l, u, 5 - i) * kPt(q2, 0, l, 0) + sum(abs(kF(1, q1, a, 1, l, u, j)) * kPt(q2, 0, l, 5 - i - j) for j in range(5 - i))) for i in range(5)) for l in range(7) for u in range(kn(l)))
    @table(6)
    def c2_t(k: Nat) -> Real:
        return c2_r + sum(c2_n(k + i) for i in range(5 - k))
    @table(5, 5, 5)
    def c3_(d: Nat, i: Nat, j: Nat) -> Real:
        return (sum(kF(0, q0, a, 0, l, u, i) * kF(1, q1, a, 1, l, u, j) * kP(q2, 1, l, d - i - j) for l in range(7) for u in range(kn(l)))) if i + j <= d else 0
    @table(5)
    def c3_n(d: Nat) -> Real:
        return sum(abs(c3_(d, i, j)) for i in range(d + 1) for j in range(d - i + 1))
    c3_r = sum(kFt(0, q0, a, 0, l, u, 5) * (kFt(1, q1, a, 1, l, u, 0) * kPt(q2, 1, l, 0)) + sum(abs(kF(0, q0, a, 0, l, u, i)) * (kFt(1, q1, a, 1, l, u, 5 - i) * kPt(q2, 1, l, 0) + sum(abs(kF(1, q1, a, 1, l, u, j)) * kPt(q2, 1, l, 5 - i - j) for j in range(5 - i))) for i in range(5)) for l in range(7) for u in range(kn(l)))
    @table(6)
    def c3_t(k: Nat) -> Real:
        return c3_r + sum(c3_n(k + i) for i in range(5 - k))
    @table(5, 5, 5)
    def c4_(d: Nat, i: Nat, j: Nat) -> Real:
        return (kp(0, q0, a, i) * k1_(0, j) * k1_(0, d - i - j)) if i + j <= d else 0
    @table(5)
    def c4_n(d: Nat) -> Real:
        return sum(abs(c4_(d, i, j)) for i in range(d + 1) for j in range(d - i + 1))
    c4_r = kpt(0, q0, a, 5) * (k1_t(0, 0) * k1_t(0, 0)) + sum(abs(kp(0, q0, a, i)) * (k1_t(0, 5 - i) * k1_t(0, 0) + sum(abs(k1_(0, j)) * k1_t(0, 5 - i - j) for j in range(5 - i))) for i in range(5))
    @table(6)
    def c4_t(k: Nat) -> Real:
        return c4_r + sum(c4_n(k + i) for i in range(5 - k))
    @table(5, 5, 5)
    def c5_(d: Nat, i: Nat, j: Nat) -> Real:
        return (k1_(0, i) * kp(1, q1, a, j) * k1_(0, d - i - j)) if i + j <= d else 0
    @table(5)
    def c5_n(d: Nat) -> Real:
        return sum(abs(c5_(d, i, j)) for i in range(d + 1) for j in range(d - i + 1))
    c5_r = k1_t(0, 5) * (kpt(1, q1, a, 0) * k1_t(0, 0)) + sum(abs(k1_(0, i)) * (kpt(1, q1, a, 5 - i) * k1_t(0, 0) + sum(abs(kp(1, q1, a, j)) * k1_t(0, 5 - i - j) for j in range(5 - i))) for i in range(5))
    @table(6)
    def c5_t(k: Nat) -> Real:
        return c5_r + sum(c5_n(k + i) for i in range(5 - k))
    @table(5, 5, 5)
    def c6_(d: Nat, i: Nat, j: Nat) -> Real:
        return ((1) * c4_(d, i, j) + (1) * c5_(d, i, j)) if i + j <= d else 0
    @table(5)
    def c6_n(d: Nat) -> Real:
        return sum(abs(c6_(d, i, j)) for i in range(d + 1) for j in range(d - i + 1))
    c6_r = abs(1) * c4_r + abs(1) * c5_r
    @table(6)
    def c6_t(k: Nat) -> Real:
        return c6_r + sum(c6_n(k + i) for i in range(5 - k))
    @table(5, 5, 5)
    def c7_(d: Nat, i: Nat, j: Nat) -> Real:
        return (ks(0, q0, a, i) * k1_(0, j) * k1_(0, d - i - j)) if i + j <= d else 0
    @table(5)
    def c7_n(d: Nat) -> Real:
        return sum(abs(c7_(d, i, j)) for i in range(d + 1) for j in range(d - i + 1))
    c7_r = kst(0, q0, a, 5) * (k1_t(0, 0) * k1_t(0, 0)) + sum(abs(ks(0, q0, a, i)) * (k1_t(0, 5 - i) * k1_t(0, 0) + sum(abs(k1_(0, j)) * k1_t(0, 5 - i - j) for j in range(5 - i))) for i in range(5))
    @table(6)
    def c7_t(k: Nat) -> Real:
        return c7_r + sum(c7_n(k + i) for i in range(5 - k))
    @table(5, 5, 5)
    def c8_(d: Nat, i: Nat, j: Nat) -> Real:
        return (k1_(0, i) * ks(1, q1, a, j) * k1_(0, d - i - j)) if i + j <= d else 0
    @table(5)
    def c8_n(d: Nat) -> Real:
        return sum(abs(c8_(d, i, j)) for i in range(d + 1) for j in range(d - i + 1))
    c8_r = k1_t(0, 5) * (kst(1, q1, a, 0) * k1_t(0, 0)) + sum(abs(k1_(0, i)) * (kst(1, q1, a, 5 - i) * k1_t(0, 0) + sum(abs(ks(1, q1, a, j)) * k1_t(0, 5 - i - j) for j in range(5 - i))) for i in range(5))
    @table(6)
    def c8_t(k: Nat) -> Real:
        return c8_r + sum(c8_n(k + i) for i in range(5 - k))
    @table(5, 5, 5)
    def c9_(d: Nat, i: Nat, j: Nat) -> Real:
        return ((1) * c7_(d, i, j) + (1) * c8_(d, i, j)) if i + j <= d else 0
    @table(5)
    def c9_n(d: Nat) -> Real:
        return sum(abs(c9_(d, i, j)) for i in range(d + 1) for j in range(d - i + 1))
    c9_r = abs(1) * c7_r + abs(1) * c8_r
    @table(6)
    def c9_t(k: Nat) -> Real:
        return c9_r + sum(c9_n(k + i) for i in range(5 - k))
    c6_s = c6_r + sum(abs(c6_(d, i, j)) * real(i * (i - 1) + j * (j - 1) + (d - i - j) * (d - i - j - 1)) for d in range(5) for i in range(d + 1) for j in range(d - i + 1)) / 32
    @table(5, 5, 5)
    def c10_(d: Nat, i: Nat, j: Nat) -> Real:
        return (sum(c6_(e, k, l) * c6_(d - e, i - k, j - l) if k + l <= e and i + j + e <= d + k + l else 0 for e in range(d + 1) for k in range(i + 1) for l in range(j + 1))) if i + j <= d else 0
    @table(5)
    def c10_n(d: Nat) -> Real:
        return sum(abs(c10_(d, i, j)) for i in range(d + 1) for j in range(d - i + 1))
    c10_r = c6_r * c6_t(0) + sum(c6_n(d) * c6_t(5 - d) for d in range(5))
    @table(6)
    def c10_t(k: Nat) -> Real:
        return c10_r + sum(c10_n(k + i) for i in range(5 - k))
    @table(5, 5, 5)
    def c11_(d: Nat, i: Nat, j: Nat) -> Real:
        return (sum(c2_(e, k, l) * c2_(d - e, i - k, j - l) if k + l <= e and i + j + e <= d + k + l else 0 for e in range(d + 1) for k in range(i + 1) for l in range(j + 1))) if i + j <= d else 0
    @table(5)
    def c11_n(d: Nat) -> Real:
        return sum(abs(c11_(d, i, j)) for i in range(d + 1) for j in range(d - i + 1))
    c11_r = c2_r * c2_t(0) + sum(c2_n(d) * c2_t(5 - d) for d in range(5))
    @table(6)
    def c11_t(k: Nat) -> Real:
        return c11_r + sum(c11_n(k + i) for i in range(5 - k))
    @table(5, 5, 5)
    def c12_(d: Nat, i: Nat, j: Nat) -> Real:
        return ((1) * c10_(d, i, j) + (-1) * c11_(d, i, j)) if i + j <= d else 0
    @table(5)
    def c12_n(d: Nat) -> Real:
        return sum(abs(c12_(d, i, j)) for i in range(d + 1) for j in range(d - i + 1))
    c12_r = abs(1) * c10_r + abs(-1) * c11_r
    @table(6)
    def c12_t(k: Nat) -> Real:
        return c12_r + sum(c12_n(k + i) for i in range(5 - k))
    @table(5, 5, 5)
    def c13_(d: Nat, i: Nat, j: Nat) -> Real:
        return ((1) * c1_(d, i, j) + (-2) * c3_(d, i, j)) if i + j <= d else 0
    @table(5)
    def c13_n(d: Nat) -> Real:
        return sum(abs(c13_(d, i, j)) for i in range(d + 1) for j in range(d - i + 1))
    c13_r = abs(1) * c1_r + abs(-2) * c3_r
    @table(6)
    def c13_t(k: Nat) -> Real:
        return c13_r + sum(c13_n(k + i) for i in range(5 - k))
    @table(5, 5, 5)
    def c14_(d: Nat, i: Nat, j: Nat) -> Real:
        return (sum(c1_(e, k, l) * c13_(d - e, i - k, j - l) if k + l <= e and i + j + e <= d + k + l else 0 for e in range(d + 1) for k in range(i + 1) for l in range(j + 1))) if i + j <= d else 0
    @table(5)
    def c14_n(d: Nat) -> Real:
        return sum(abs(c14_(d, i, j)) for i in range(d + 1) for j in range(d - i + 1))
    c14_r = c1_r * c13_t(0) + sum(c1_n(d) * c13_t(5 - d) for d in range(5))
    @table(6)
    def c14_t(k: Nat) -> Real:
        return c14_r + sum(c14_n(k + i) for i in range(5 - k))
    @table(5, 5, 5)
    def c15_(d: Nat, i: Nat, j: Nat) -> Real:
        return ((1) * c12_(d, i, j) + (-1) * c14_(d, i, j)) if i + j <= d else 0
    @table(5)
    def c15_n(d: Nat) -> Real:
        return sum(abs(c15_(d, i, j)) for i in range(d + 1) for j in range(d - i + 1))
    c15_r = abs(1) * c12_r + abs(-1) * c14_r
    @table(6)
    def c15_t(k: Nat) -> Real:
        return c15_r + sum(c15_n(k + i) for i in range(5 - k))
    c15_s = c15_r + sum(abs(c15_(d, i, j)) * real(i * (i - 1) + j * (j - 1) + (d - i - j) * (d - i - j - 1)) for d in range(5) for i in range(d + 1) for j in range(d - i + 1)) / 32
    @table(5, 5, 5)
    def c16_(d: Nat, i: Nat, j: Nat) -> Real:
        return ((1) * c9_(d, i, j) + (-2) * c0_(d, i, j)) if i + j <= d else 0
    @table(5)
    def c16_n(d: Nat) -> Real:
        return sum(abs(c16_(d, i, j)) for i in range(d + 1) for j in range(d - i + 1))
    c16_r = abs(1) * c9_r + abs(-2) * c0_r
    @table(6)
    def c16_t(k: Nat) -> Real:
        return c16_r + sum(c16_n(k + i) for i in range(5 - k))
    c16_s = c16_r + sum(abs(c16_(d, i, j)) * real(i * (i - 1) + j * (j - 1) + (d - i - j) * (d - i - j - 1)) for d in range(5) for i in range(d + 1) for j in range(d - i + 1)) / 32
    return (((1 if (0 < (c16_(0, 0, 0) - c16_t(1)) or all(c16_s < sum(c16_(d, i, j) * nodes(f, g, k, d, i, j) for d in range(5) for i in range(d + 1) for j in range(d - i + 1)) for f in range(5) for g in range(5) for k in range(5))) else 0) if (0 < (c15_(0, 0, 0) - c15_t(1)) or all(c15_s < sum(c15_(d, i, j) * nodes(f, g, k, d, i, j) for d in range(5) for i in range(d + 1) for j in range(d - i + 1)) for f in range(5) for g in range(5) for k in range(5))) else 0) if (0 < (c6_(0, 0, 0) - c6_t(1)) or all(c6_s < sum(c6_(d, i, j) * nodes(f, g, k, d, i, j) for d in range(5) for i in range(d + 1) for j in range(d - i + 1)) for f in range(5) for g in range(5) for k in range(5))) else 0)
def kN(a: Nat) -> Nat: ...
def kiv(a: Nat, n: Nat, k: Nat) -> Nat: ...
def kch(a: Nat, n: Nat) -> Nat: ...
def kax(a: Nat, n: Nat) -> Nat: ...
def klo(a: Nat, n: Nat, k: Nat) -> Real:
    return km(k, kiv(a, n, k)) - kh(k, kiv(a, n, k))
def khi(a: Nat, n: Nat, k: Nat) -> Real:
    return km(k, kiv(a, n, k)) + kh(k, kiv(a, n, k))
assert all(kch(a, n) == 0 or (n < kch(a, n) and kch(a, n) + 1 < kN(a) and klo(a, kch(a, n) + 1, kax(a, n)) <= khi(a, kch(a, n), kax(a, n)) and all(klo(a, kch(a, n), k) <= klo(a, n, k) and khi(a, n, k) <= khi(a, kch(a, n) + 1, k) and (k == kax(a, n) or klo(a, kch(a, n) + 1, k) <= klo(a, n, k) and khi(a, n, k) <= khi(a, kch(a, n), k)) for k in range(3))) for a in range(4) for n in range(kN(a)))
assert all(kch(a, n) != 0 or kcell(a, kiv(a, n, 0), kiv(a, n, 1), kiv(a, n, 2)) == 1 for a in range(4) for n in range(kN(a)))
assert all(0 < kN(a) and all(klo(a, 0, k) <= (0 if k < 2 else -1) and (real(65536) if k < 2 else 1) <= khi(a, 0, k) for k in range(3)) for a in range(4))

def xI() -> Nat: ...
def xm(k: Nat, q: Nat) -> Real: ...
def xh(k: Nat, q: Nat) -> Real: ...
@table(3, xI(), An(), 6)
def xA(k: Nat, q: Nat, t: Nat, n: Nat) -> Real:
    return atomf(0, Ae(t), xm(k, q) - Ax(t, k), xh(k, q), n)
@table(3, xI(), An(), 6)
def xAt(k: Nat, q: Nat, t: Nat, n: Nat) -> Real:
    return xA(k, q, t, 5) + sum(abs(xA(k, q, t, n + i)) for i in range(5 - n))
@table(xI(), An(), 5)
def yA(q: Nat, t: Nat, i: Nat) -> Real:
    return Ac(t) * xA(0, q, t, i)
@table(3, xI(), Bn(), 6)
def xB(k: Nat, q: Nat, t: Nat, n: Nat) -> Real:
    return atomf(0, Be(t), xm(k, q) - Bx(t, k), xh(k, q), n)
@table(3, xI(), Bn(), 6)
def xBt(k: Nat, q: Nat, t: Nat, n: Nat) -> Real:
    return xB(k, q, t, 5) + sum(abs(xB(k, q, t, n + i)) for i in range(5 - n))
@table(xI(), Bn(), 5)
def yB(q: Nat, t: Nat, i: Nat) -> Real:
    return Bc(t) * xB(0, q, t, i)
@table(3, xI(), Cn(), 6)
def xC(k: Nat, q: Nat, t: Nat, n: Nat) -> Real:
    return atomf(0, Ce(t), xm(k, q) - Cx(t, k), xh(k, q), n)
@table(3, xI(), Cn(), 6)
def xCt(k: Nat, q: Nat, t: Nat, n: Nat) -> Real:
    return xC(k, q, t, 5) + sum(abs(xC(k, q, t, n + i)) for i in range(5 - n))
@table(xI(), Cn(), 5)
def yC(q: Nat, t: Nat, i: Nat) -> Real:
    return Cc(t) * xC(0, q, t, i)
@table(3, xI(), Dn(), 6)
def xD(k: Nat, q: Nat, t: Nat, n: Nat) -> Real:
    return atomf(0, De(t), xm(k, q) - Dx(t, k), xh(k, q), n)
@table(3, xI(), Dn(), 6)
def xDt(k: Nat, q: Nat, t: Nat, n: Nat) -> Real:
    return xD(k, q, t, 5) + sum(abs(xD(k, q, t, n + i)) for i in range(5 - n))
@table(xI(), Dn(), 5)
def yD(q: Nat, t: Nat, i: Nat) -> Real:
    return Dc(t) * xD(0, q, t, i)
@table(3, xI(), Pn(), 6)
def xP(k: Nat, q: Nat, t: Nat, n: Nat) -> Real:
    return atomf(0, Pe(t), xm(k, q) - Px(t, k), xh(k, q), n)
@table(3, xI(), Pn(), 6)
def xPt(k: Nat, q: Nat, t: Nat, n: Nat) -> Real:
    return xP(k, q, t, 5) + sum(abs(xP(k, q, t, n + i)) for i in range(5 - n))
@table(xI(), Pn(), 5)
def yP(q: Nat, t: Nat, i: Nat) -> Real:
    return Pc(t) * xP(0, q, t, i)
@table(3, xI(), Vn_(), 6)
def xV(k: Nat, q: Nat, t: Nat, n: Nat) -> Real:
    return atomf(0, Ve(t), xm(k, q) - Vx(t, k), xh(k, q), n)
@table(3, xI(), Vn_(), 6)
def xVt(k: Nat, q: Nat, t: Nat, n: Nat) -> Real:
    return xV(k, q, t, 5) + sum(abs(xV(k, q, t, n + i)) for i in range(5 - n))
@table(xI(), Vn_(), 5)
def yV(q: Nat, t: Nat, i: Nat) -> Real:
    return Vc(t) * xV(0, q, t, i)
@table(xI(), Pn(), 5)
def yL(q: Nat, t: Nat, i: Nat) -> Real:
    return Lc(t) * xP(0, q, t, i)
@table(3, xI(), 4, sn(), 6)
def xs(k: Nat, q: Nat, a: Nat, e: Nat, n: Nat) -> Real:
    return atomf(0, se(e), xm(k, q) - nx(a, k), xh(k, q), n)
@table(3, xI(), 4, sn(), 6)
def xst(k: Nat, q: Nat, a: Nat, e: Nat, n: Nat) -> Real:
    return xs(k, q, a, e, 5) + sum(abs(xs(k, q, a, e, n + i)) for i in range(5 - n))
@table(3, xI(), 4, pn(), 6)
def xp(k: Nat, q: Nat, a: Nat, e: Nat, n: Nat) -> Real:
    return atomf(0, pe(e), xm(k, q) - nx(a, k), xh(k, q), n)
@table(3, xI(), 4, pn(), 6)
def xpt(k: Nat, q: Nat, a: Nat, e: Nat, n: Nat) -> Real:
    return xp(k, q, a, e, 5) + sum(abs(xp(k, q, a, e, n + i)) for i in range(5 - n))
@table(3, xI(), 4, pn(), 6)
def xg(k: Nat, q: Nat, a: Nat, e: Nat, n: Nat) -> Real:
    return 0 if pe(e) == 0 else atomf(1, pe(e), xm(k, q) - nx(a, k), xh(k, q), n)
@table(3, xI(), 4, pn(), 6)
def xgt(k: Nat, q: Nat, a: Nat, e: Nat, n: Nat) -> Real:
    return xg(k, q, a, e, 5) + sum(abs(xg(k, q, a, e, n + i)) for i in range(5 - n))
@table(3, xI(), 4, 15, 7, 6)
def xu(k: Nat, q: Nat, a: Nat, e: Nat, l: Nat, n: Nat) -> Real:
    return atomf(l, ke(e), xm(k, q) - nx(a, k), xh(k, q), n)
@table(3, xI(), 4, 15, 7, 6)
def xut(k: Nat, q: Nat, a: Nat, e: Nat, l: Nat, n: Nat) -> Real:
    return xu(k, q, a, e, l, 5) + sum(abs(xu(k, q, a, e, l, n + i)) for i in range(5 - n))
def ucz(a: Nat, l: Nat, e: Nat, u: Nat, v: Nat) -> Real:
    return uc(a, l, e, u, v) if e < kn(l) and u + v <= l else 0
@table(xI(), 4, 15, 7, 7, 6)
def xz(q: Nat, a: Nat, e: Nat, u: Nat, v: Nat, n: Nat) -> Real:
    return sum((ucz(a, l, e, u, v) if n < 5 else abs(ucz(a, l, e, u, v))) * xu(2, q, a, e, l - u - v, n) for l in range(7))
@table(xI(), 4, 15, 7, 7, 6)
def xzt(q: Nat, a: Nat, e: Nat, u: Nat, v: Nat, n: Nat) -> Real:
    return xz(q, a, e, u, v, 5) + sum(abs(xz(q, a, e, u, v, n + i)) for i in range(5 - n))
assert all(kn(l) <= 15 for l in range(7))
assert all(1 / 30000 <= ke(e) for e in range(15))
def xcell(q0: Nat, q1: Nat, q2: Nat) -> Nat:
    @table(5, 5, 5)
    def c0_(d: Nat, i: Nat, j: Nat) -> Real:
        return real(1) if d == 0 else real(0)
    @table(5)
    def c0_n(d: Nat) -> Real:
        return sum(abs(c0_(d, i, j)) for i in range(d + 1) for j in range(d - i + 1))
    c0_r = real(0)
    @table(6)
    def c0_t(k: Nat) -> Real:
        return c0_r + sum(c0_n(k + i) for i in range(5 - k))
    @table(An())
    def m1_(t: Nat) -> Real:
        return abs(Ac(t)) * (xAt(0, q0, t, 0) * (xAt(1, q1, t, 0) * xAt(2, q2, t, 0)))
    @table(An())
    def m1_b(t: Nat) -> Nat:
        return 1 if 0.000003 < m1_(t) else 0
    @table(An())
    def m1_r(t: Nat) -> Real:
        return abs(Ac(t)) * (xAt(0, q0, t, 3) * (xAt(1, q1, t, 0) * xAt(2, q2, t, 0)) + sum(abs(xA(0, q0, t, i)) * (xAt(1, q1, t, 3 - i) * xAt(2, q2, t, 0) + sum(abs(xA(1, q1, t, j)) * xAt(2, q2, t, 3 - i - j) for j in range(3 - i))) for i in range(3))) if m1_b(t) == 1 else m1_(t)
    @table(An())
    def m1_c(t: Nat) -> Nat:
        return (1 if 8 * 0.000003 < m1_r(t) else 0) if m1_b(t) == 1 else 0
    @table(An())
    def m1_a(t: Nat) -> Nat:
        return 5 if m1_c(t) == 1 else 3 if m1_b(t) == 1 else 0
    @table(5, 5, 5)
    def c1_(d: Nat, i: Nat, j: Nat) -> Real:
        return (sum((yA(q0, t, i) * xA(1, q1, t, j) * xA(2, q2, t, d - i - j) if d < m1_a(t) else 0) for t in range(An()))) if i + j <= d else 0
    @table(5)
    def c1_n(d: Nat) -> Real:
        return sum(abs(c1_(d, i, j)) for i in range(d + 1) for j in range(d - i + 1))
    c1_r = sum((abs(Ac(t)) * (xAt(0, q0, t, 5) * (xAt(1, q1, t, 0) * xAt(2, q2, t, 0)) + sum(abs(xA(0, q0, t, i)) * (xAt(1, q1, t, 5 - i) * xAt(2, q2, t, 0) + sum(abs(xA(1, q1, t, j)) * xAt(2, q2, t, 5 - i - j) for j in range(5 - i))) for i in range(5))) if m1_c(t) == 1 else m1_r(t)) for t in range(An()))
    @table(6)
    def c1_t(k: Nat) -> Real:
        return c1_r + sum(c1_n(k + i) for i in range(5 - k))
    @table(Bn())
    def m2_(t: Nat) -> Real:
        return abs(Bc(t)) * (xBt(0, q0, t, 0) * (xBt(1, q1, t, 0) * xBt(2, q2, t, 0)))
    @table(Bn())
    def m2_b(t: Nat) -> Nat:
        return 1 if 0.0000001 < m2_(t) else 0
    @table(Bn())
    def m2_r(t: Nat) -> Real:
        return abs(Bc(t)) * (xBt(0, q0, t, 3) * (xBt(1, q1, t, 0) * xBt(2, q2, t, 0)) + sum(abs(xB(0, q0, t, i)) * (xBt(1, q1, t, 3 - i) * xBt(2, q2, t, 0) + sum(abs(xB(1, q1, t, j)) * xBt(2, q2, t, 3 - i - j) for j in range(3 - i))) for i in range(3))) if m2_b(t) == 1 else m2_(t)
    @table(Bn())
    def m2_c(t: Nat) -> Nat:
        return (1 if 8 * 0.0000001 < m2_r(t) else 0) if m2_b(t) == 1 else 0
    @table(Bn())
    def m2_a(t: Nat) -> Nat:
        return 5 if m2_c(t) == 1 else 3 if m2_b(t) == 1 else 0
    @table(5, 5, 5)
    def c2_(d: Nat, i: Nat, j: Nat) -> Real:
        return (sum((yB(q0, t, i) * xB(1, q1, t, j) * xB(2, q2, t, d - i - j) if d < m2_a(t) else 0) for t in range(Bn()))) if i + j <= d else 0
    @table(5)
    def c2_n(d: Nat) -> Real:
        return sum(abs(c2_(d, i, j)) for i in range(d + 1) for j in range(d - i + 1))
    c2_r = sum((abs(Bc(t)) * (xBt(0, q0, t, 5) * (xBt(1, q1, t, 0) * xBt(2, q2, t, 0)) + sum(abs(xB(0, q0, t, i)) * (xBt(1, q1, t, 5 - i) * xBt(2, q2, t, 0) + sum(abs(xB(1, q1, t, j)) * xBt(2, q2, t, 5 - i - j) for j in range(5 - i))) for i in range(5))) if m2_c(t) == 1 else m2_r(t)) for t in range(Bn()))
    @table(6)
    def c2_t(k: Nat) -> Real:
        return c2_r + sum(c2_n(k + i) for i in range(5 - k))
    @table(Cn())
    def m3_(t: Nat) -> Real:
        return abs(Cc(t)) * (xCt(0, q0, t, 0) * (xCt(1, q1, t, 0) * xCt(2, q2, t, 0)))
    @table(Cn())
    def m3_b(t: Nat) -> Nat:
        return 1 if 0.00000001 < m3_(t) else 0
    @table(Cn())
    def m3_r(t: Nat) -> Real:
        return abs(Cc(t)) * (xCt(0, q0, t, 3) * (xCt(1, q1, t, 0) * xCt(2, q2, t, 0)) + sum(abs(xC(0, q0, t, i)) * (xCt(1, q1, t, 3 - i) * xCt(2, q2, t, 0) + sum(abs(xC(1, q1, t, j)) * xCt(2, q2, t, 3 - i - j) for j in range(3 - i))) for i in range(3))) if m3_b(t) == 1 else m3_(t)
    @table(Cn())
    def m3_c(t: Nat) -> Nat:
        return (1 if 8 * 0.00000001 < m3_r(t) else 0) if m3_b(t) == 1 else 0
    @table(Cn())
    def m3_a(t: Nat) -> Nat:
        return 5 if m3_c(t) == 1 else 3 if m3_b(t) == 1 else 0
    @table(5, 5, 5)
    def c3_(d: Nat, i: Nat, j: Nat) -> Real:
        return (sum((yC(q0, t, i) * xC(1, q1, t, j) * xC(2, q2, t, d - i - j) if d < m3_a(t) else 0) for t in range(Cn()))) if i + j <= d else 0
    @table(5)
    def c3_n(d: Nat) -> Real:
        return sum(abs(c3_(d, i, j)) for i in range(d + 1) for j in range(d - i + 1))
    c3_r = sum((abs(Cc(t)) * (xCt(0, q0, t, 5) * (xCt(1, q1, t, 0) * xCt(2, q2, t, 0)) + sum(abs(xC(0, q0, t, i)) * (xCt(1, q1, t, 5 - i) * xCt(2, q2, t, 0) + sum(abs(xC(1, q1, t, j)) * xCt(2, q2, t, 5 - i - j) for j in range(5 - i))) for i in range(5))) if m3_c(t) == 1 else m3_r(t)) for t in range(Cn()))
    @table(6)
    def c3_t(k: Nat) -> Real:
        return c3_r + sum(c3_n(k + i) for i in range(5 - k))
    @table(Dn())
    def m4_(t: Nat) -> Real:
        return abs(Dc(t)) * (xDt(0, q0, t, 0) * (xDt(1, q1, t, 0) * xDt(2, q2, t, 0)))
    @table(Dn())
    def m4_b(t: Nat) -> Nat:
        return 1 if 0.000003 < m4_(t) else 0
    @table(Dn())
    def m4_r(t: Nat) -> Real:
        return abs(Dc(t)) * (xDt(0, q0, t, 3) * (xDt(1, q1, t, 0) * xDt(2, q2, t, 0)) + sum(abs(xD(0, q0, t, i)) * (xDt(1, q1, t, 3 - i) * xDt(2, q2, t, 0) + sum(abs(xD(1, q1, t, j)) * xDt(2, q2, t, 3 - i - j) for j in range(3 - i))) for i in range(3))) if m4_b(t) == 1 else m4_(t)
    @table(Dn())
    def m4_c(t: Nat) -> Nat:
        return (1 if 8 * 0.000003 < m4_r(t) else 0) if m4_b(t) == 1 else 0
    @table(Dn())
    def m4_a(t: Nat) -> Nat:
        return 5 if m4_c(t) == 1 else 3 if m4_b(t) == 1 else 0
    @table(5, 5, 5)
    def c4_(d: Nat, i: Nat, j: Nat) -> Real:
        return (sum((yD(q0, t, i) * xD(1, q1, t, j) * xD(2, q2, t, d - i - j) if d < m4_a(t) else 0) for t in range(Dn()))) if i + j <= d else 0
    @table(5)
    def c4_n(d: Nat) -> Real:
        return sum(abs(c4_(d, i, j)) for i in range(d + 1) for j in range(d - i + 1))
    c4_r = sum((abs(Dc(t)) * (xDt(0, q0, t, 5) * (xDt(1, q1, t, 0) * xDt(2, q2, t, 0)) + sum(abs(xD(0, q0, t, i)) * (xDt(1, q1, t, 5 - i) * xDt(2, q2, t, 0) + sum(abs(xD(1, q1, t, j)) * xDt(2, q2, t, 5 - i - j) for j in range(5 - i))) for i in range(5))) if m4_c(t) == 1 else m4_r(t)) for t in range(Dn()))
    @table(6)
    def c4_t(k: Nat) -> Real:
        return c4_r + sum(c4_n(k + i) for i in range(5 - k))
    @table(Pn())
    def m5_(t: Nat) -> Real:
        return abs(Pc(t)) * (xPt(0, q0, t, 0) * (xPt(1, q1, t, 0) * xPt(2, q2, t, 0)))
    @table(Pn())
    def m5_b(t: Nat) -> Nat:
        return 1 if 0.00003 < m5_(t) else 0
    @table(Pn())
    def m5_r(t: Nat) -> Real:
        return abs(Pc(t)) * (xPt(0, q0, t, 3) * (xPt(1, q1, t, 0) * xPt(2, q2, t, 0)) + sum(abs(xP(0, q0, t, i)) * (xPt(1, q1, t, 3 - i) * xPt(2, q2, t, 0) + sum(abs(xP(1, q1, t, j)) * xPt(2, q2, t, 3 - i - j) for j in range(3 - i))) for i in range(3))) if m5_b(t) == 1 else m5_(t)
    @table(Pn())
    def m5_c(t: Nat) -> Nat:
        return (1 if 8 * 0.00003 < m5_r(t) else 0) if m5_b(t) == 1 else 0
    @table(Pn())
    def m5_a(t: Nat) -> Nat:
        return 5 if m5_c(t) == 1 else 3 if m5_b(t) == 1 else 0
    @table(5, 5, 5)
    def c5_(d: Nat, i: Nat, j: Nat) -> Real:
        return (sum((yP(q0, t, i) * xP(1, q1, t, j) * xP(2, q2, t, d - i - j) if d < m5_a(t) else 0) for t in range(Pn()))) if i + j <= d else 0
    @table(5)
    def c5_n(d: Nat) -> Real:
        return sum(abs(c5_(d, i, j)) for i in range(d + 1) for j in range(d - i + 1))
    c5_r = sum((abs(Pc(t)) * (xPt(0, q0, t, 5) * (xPt(1, q1, t, 0) * xPt(2, q2, t, 0)) + sum(abs(xP(0, q0, t, i)) * (xPt(1, q1, t, 5 - i) * xPt(2, q2, t, 0) + sum(abs(xP(1, q1, t, j)) * xPt(2, q2, t, 5 - i - j) for j in range(5 - i))) for i in range(5))) if m5_c(t) == 1 else m5_r(t)) for t in range(Pn()))
    @table(6)
    def c5_t(k: Nat) -> Real:
        return c5_r + sum(c5_n(k + i) for i in range(5 - k))
    @table(Vn_())
    def m6_(t: Nat) -> Real:
        return abs(Vc(t)) * (xVt(0, q0, t, 0) * (xVt(1, q1, t, 0) * xVt(2, q2, t, 0)))
    @table(Vn_())
    def m6_b(t: Nat) -> Nat:
        return 1 if 0.00001 < m6_(t) else 0
    @table(Vn_())
    def m6_r(t: Nat) -> Real:
        return abs(Vc(t)) * (xVt(0, q0, t, 3) * (xVt(1, q1, t, 0) * xVt(2, q2, t, 0)) + sum(abs(xV(0, q0, t, i)) * (xVt(1, q1, t, 3 - i) * xVt(2, q2, t, 0) + sum(abs(xV(1, q1, t, j)) * xVt(2, q2, t, 3 - i - j) for j in range(3 - i))) for i in range(3))) if m6_b(t) == 1 else m6_(t)
    @table(Vn_())
    def m6_c(t: Nat) -> Nat:
        return (1 if 8 * 0.00001 < m6_r(t) else 0) if m6_b(t) == 1 else 0
    @table(Vn_())
    def m6_a(t: Nat) -> Nat:
        return 5 if m6_c(t) == 1 else 3 if m6_b(t) == 1 else 0
    @table(5, 5, 5)
    def c6_(d: Nat, i: Nat, j: Nat) -> Real:
        return (sum((yV(q0, t, i) * xV(1, q1, t, j) * xV(2, q2, t, d - i - j) if d < m6_a(t) else 0) for t in range(Vn_()))) if i + j <= d else 0
    @table(5)
    def c6_n(d: Nat) -> Real:
        return sum(abs(c6_(d, i, j)) for i in range(d + 1) for j in range(d - i + 1))
    c6_r = sum((abs(Vc(t)) * (xVt(0, q0, t, 5) * (xVt(1, q1, t, 0) * xVt(2, q2, t, 0)) + sum(abs(xV(0, q0, t, i)) * (xVt(1, q1, t, 5 - i) * xVt(2, q2, t, 0) + sum(abs(xV(1, q1, t, j)) * xVt(2, q2, t, 5 - i - j) for j in range(5 - i))) for i in range(5))) if m6_c(t) == 1 else m6_r(t)) for t in range(Vn_()))
    @table(6)
    def c6_t(k: Nat) -> Real:
        return c6_r + sum(c6_n(k + i) for i in range(5 - k))
    @table(Pn())
    def m7_(t: Nat) -> Real:
        return abs(Lc(t)) * (xPt(0, q0, t, 0) * (xPt(1, q1, t, 0) * xPt(2, q2, t, 0)))
    @table(Pn())
    def m7_b(t: Nat) -> Nat:
        return 1 if 0.0003 < m7_(t) else 0
    @table(Pn())
    def m7_r(t: Nat) -> Real:
        return abs(Lc(t)) * (xPt(0, q0, t, 3) * (xPt(1, q1, t, 0) * xPt(2, q2, t, 0)) + sum(abs(xP(0, q0, t, i)) * (xPt(1, q1, t, 3 - i) * xPt(2, q2, t, 0) + sum(abs(xP(1, q1, t, j)) * xPt(2, q2, t, 3 - i - j) for j in range(3 - i))) for i in range(3))) if m7_b(t) == 1 else m7_(t)
    @table(Pn())
    def m7_c(t: Nat) -> Nat:
        return (1 if 8 * 0.0003 < m7_r(t) else 0) if m7_b(t) == 1 else 0
    @table(Pn())
    def m7_a(t: Nat) -> Nat:
        return 5 if m7_c(t) == 1 else 3 if m7_b(t) == 1 else 0
    @table(5, 5, 5)
    def c7_(d: Nat, i: Nat, j: Nat) -> Real:
        return (sum((yL(q0, t, i) * xP(1, q1, t, j) * xP(2, q2, t, d - i - j) if d < m7_a(t) else 0) for t in range(Pn()))) if i + j <= d else 0
    @table(5)
    def c7_n(d: Nat) -> Real:
        return sum(abs(c7_(d, i, j)) for i in range(d + 1) for j in range(d - i + 1))
    c7_r = sum((abs(Lc(t)) * (xPt(0, q0, t, 5) * (xPt(1, q1, t, 0) * xPt(2, q2, t, 0)) + sum(abs(xP(0, q0, t, i)) * (xPt(1, q1, t, 5 - i) * xPt(2, q2, t, 0) + sum(abs(xP(1, q1, t, j)) * xPt(2, q2, t, 5 - i - j) for j in range(5 - i))) for i in range(5))) if m7_c(t) == 1 else m7_r(t)) for t in range(Pn()))
    @table(6)
    def c7_t(k: Nat) -> Real:
        return c7_r + sum(c7_n(k + i) for i in range(5 - k))
    @table(5, 5, 5)
    def c8_(d: Nat, i: Nat, j: Nat) -> Real:
        return (sum(pt(a, e) * (xp(0, q0, a, e, i) * xp(1, q1, a, e, j) * xp(2, q2, a, e, d - i - j)) for a in range(4) for e in range(pn()))) if i + j <= d else 0
    @table(5)
    def c8_n(d: Nat) -> Real:
        return sum(abs(c8_(d, i, j)) for i in range(d + 1) for j in range(d - i + 1))
    c8_r = sum(abs(pt(a, e)) * (xpt(0, q0, a, e, 5) * (xpt(1, q1, a, e, 0) * xpt(2, q2, a, e, 0)) + sum(abs(xp(0, q0, a, e, i)) * (xpt(1, q1, a, e, 5 - i) * xpt(2, q2, a, e, 0) + sum(abs(xp(1, q1, a, e, j)) * xpt(2, q2, a, e, 5 - i - j) for j in range(5 - i))) for i in range(5))) for a in range(4) for e in range(pn()))
    @table(6)
    def c8_t(k: Nat) -> Real:
        return c8_r + sum(c8_n(k + i) for i in range(5 - k))
    @table(5, 5, 5)
    def c9_(d: Nat, i: Nat, j: Nat) -> Real:
        return (sum(st(a, e) * (xs(0, q0, a, e, i) * xs(1, q1, a, e, j) * xs(2, q2, a, e, d - i - j)) for a in range(4) for e in range(sn()))) if i + j <= d else 0
    @table(5)
    def c9_n(d: Nat) -> Real:
        return sum(abs(c9_(d, i, j)) for i in range(d + 1) for j in range(d - i + 1))
    c9_r = sum(abs(st(a, e)) * (xst(0, q0, a, e, 5) * (xst(1, q1, a, e, 0) * xst(2, q2, a, e, 0)) + sum(abs(xs(0, q0, a, e, i)) * (xst(1, q1, a, e, 5 - i) * xst(2, q2, a, e, 0) + sum(abs(xs(1, q1, a, e, j)) * xst(2, q2, a, e, 5 - i - j) for j in range(5 - i))) for i in range(5))) for a in range(4) for e in range(sn()))
    @table(6)
    def c9_t(k: Nat) -> Real:
        return c9_r + sum(c9_n(k + i) for i in range(5 - k))
    @table(4, 15, 7, 7)
    def m10_(a: Nat, e: Nat, u: Nat, v: Nat) -> Real:
        return xut(0, q0, a, e, u, 0) * (xut(1, q1, a, e, v, 0) * xzt(q2, a, e, u, v, 0))
    @table(4, 15, 7, 7)
    def m10_b(a: Nat, e: Nat, u: Nat, v: Nat) -> Nat:
        return 1 if 0.000003 < m10_(a, e, u, v) else 0
    @table(4, 15, 7, 7)
    def m10_r(a: Nat, e: Nat, u: Nat, v: Nat) -> Real:
        return xut(0, q0, a, e, u, 3) * (xut(1, q1, a, e, v, 0) * xzt(q2, a, e, u, v, 0)) + sum(abs(xu(0, q0, a, e, u, i)) * (xut(1, q1, a, e, v, 3 - i) * xzt(q2, a, e, u, v, 0) + sum(abs(xu(1, q1, a, e, v, j)) * xzt(q2, a, e, u, v, 3 - i - j) for j in range(3 - i))) for i in range(3)) if m10_b(a, e, u, v) == 1 else m10_(a, e, u, v)
    @table(4, 15, 7, 7)
    def m10_c(a: Nat, e: Nat, u: Nat, v: Nat) -> Nat:
        return (1 if 8 * 0.000003 < m10_r(a, e, u, v) else 0) if m10_b(a, e, u, v) == 1 else 0
    @table(4, 15, 7, 7)
    def m10_a(a: Nat, e: Nat, u: Nat, v: Nat) -> Nat:
        return 5 if m10_c(a, e, u, v) == 1 else 3 if m10_b(a, e, u, v) == 1 else 0
    @table(5, 5, 5)
    def c10_(d: Nat, i: Nat, j: Nat) -> Real:
        return (sum((xu(0, q0, a, e, u, i) * xu(1, q1, a, e, v, j) * xz(q2, a, e, u, v, d - i - j) if d < m10_a(a, e, u, v) else 0) for a in range(4) for e in range(15) for u in range(7) for v in range(7 - u))) if i + j <= d else 0
    @table(5)
    def c10_n(d: Nat) -> Real:
        return sum(abs(c10_(d, i, j)) for i in range(d + 1) for j in range(d - i + 1))
    c10_r = sum((xut(0, q0, a, e, u, 5) * (xut(1, q1, a, e, v, 0) * xzt(q2, a, e, u, v, 0)) + sum(abs(xu(0, q0, a, e, u, i)) * (xut(1, q1, a, e, v, 5 - i) * xzt(q2, a, e, u, v, 0) + sum(abs(xu(1, q1, a, e, v, j)) * xzt(q2, a, e, u, v, 5 - i - j) for j in range(5 - i))) for i in range(5)) if m10_c(a, e, u, v) == 1 else m10_r(a, e, u, v)) for a in range(4) for e in range(15) for u in range(7) for v in range(7 - u))
    @table(6)
    def c10_t(k: Nat) -> Real:
        return c10_r + sum(c10_n(k + i) for i in range(5 - k))
    @table(5, 5, 5)
    def c11_(d: Nat, i: Nat, j: Nat) -> Real:
        return (sum((-2 * pe(e) * pt(a, e)) * (xg(0, q0, a, e, i) * xp(1, q1, a, e, j) * xp(2, q2, a, e, d - i - j)) for a in range(4) for e in range(pn()))) if i + j <= d else 0
    @table(5)
    def c11_n(d: Nat) -> Real:
        return sum(abs(c11_(d, i, j)) for i in range(d + 1) for j in range(d - i + 1))
    c11_r = sum(abs((-2 * pe(e) * pt(a, e))) * (xgt(0, q0, a, e, 5) * (xpt(1, q1, a, e, 0) * xpt(2, q2, a, e, 0)) + sum(abs(xg(0, q0, a, e, i)) * (xpt(1, q1, a, e, 5 - i) * xpt(2, q2, a, e, 0) + sum(abs(xp(1, q1, a, e, j)) * xpt(2, q2, a, e, 5 - i - j) for j in range(5 - i))) for i in range(5))) for a in range(4) for e in range(pn()))
    @table(6)
    def c11_t(k: Nat) -> Real:
        return c11_r + sum(c11_n(k + i) for i in range(5 - k))
    @table(5, 5, 5)
    def c12_(d: Nat, i: Nat, j: Nat) -> Real:
        return (sum((-2 * pe(e) * pt(a, e)) * (xp(0, q0, a, e, i) * xg(1, q1, a, e, j) * xp(2, q2, a, e, d - i - j)) for a in range(4) for e in range(pn()))) if i + j <= d else 0
    @table(5)
    def c12_n(d: Nat) -> Real:
        return sum(abs(c12_(d, i, j)) for i in range(d + 1) for j in range(d - i + 1))
    c12_r = sum(abs((-2 * pe(e) * pt(a, e))) * (xpt(0, q0, a, e, 5) * (xgt(1, q1, a, e, 0) * xpt(2, q2, a, e, 0)) + sum(abs(xp(0, q0, a, e, i)) * (xgt(1, q1, a, e, 5 - i) * xpt(2, q2, a, e, 0) + sum(abs(xg(1, q1, a, e, j)) * xpt(2, q2, a, e, 5 - i - j) for j in range(5 - i))) for i in range(5))) for a in range(4) for e in range(pn()))
    @table(6)
    def c12_t(k: Nat) -> Real:
        return c12_r + sum(c12_n(k + i) for i in range(5 - k))
    @table(5, 5, 5)
    def c13_(d: Nat, i: Nat, j: Nat) -> Real:
        return (sum((-2 * pe(e) * pt(a, e)) * (xp(0, q0, a, e, i) * xp(1, q1, a, e, j) * xg(2, q2, a, e, d - i - j)) for a in range(4) for e in range(pn()))) if i + j <= d else 0
    @table(5)
    def c13_n(d: Nat) -> Real:
        return sum(abs(c13_(d, i, j)) for i in range(d + 1) for j in range(d - i + 1))
    c13_r = sum(abs((-2 * pe(e) * pt(a, e))) * (xpt(0, q0, a, e, 5) * (xpt(1, q1, a, e, 0) * xgt(2, q2, a, e, 0)) + sum(abs(xp(0, q0, a, e, i)) * (xpt(1, q1, a, e, 5 - i) * xgt(2, q2, a, e, 0) + sum(abs(xp(1, q1, a, e, j)) * xgt(2, q2, a, e, 5 - i - j) for j in range(5 - i))) for i in range(5))) for a in range(4) for e in range(pn()))
    @table(6)
    def c13_t(k: Nat) -> Real:
        return c13_r + sum(c13_n(k + i) for i in range(5 - k))
    @table(5, 5, 5)
    def c14_(d: Nat, i: Nat, j: Nat) -> Real:
        return (sum(c11_(e, k, l) * c11_(d - e, i - k, j - l) if k + l <= e and i + j + e <= d + k + l else 0 for e in range(d + 1) for k in range(i + 1) for l in range(j + 1))) if i + j <= d else 0
    @table(5)
    def c14_n(d: Nat) -> Real:
        return sum(abs(c14_(d, i, j)) for i in range(d + 1) for j in range(d - i + 1))
    c14_r = c11_r * c11_t(0) + sum(c11_n(d) * c11_t(5 - d) for d in range(5))
    @table(6)
    def c14_t(k: Nat) -> Real:
        return c14_r + sum(c14_n(k + i) for i in range(5 - k))
    @table(5, 5, 5)
    def c15_(d: Nat, i: Nat, j: Nat) -> Real:
        return (sum(c12_(e, k, l) * c12_(d - e, i - k, j - l) if k + l <= e and i + j + e <= d + k + l else 0 for e in range(d + 1) for k in range(i + 1) for l in range(j + 1))) if i + j <= d else 0
    @table(5)
    def c15_n(d: Nat) -> Real:
        return sum(abs(c15_(d, i, j)) for i in range(d + 1) for j in range(d - i + 1))
    c15_r = c12_r * c12_t(0) + sum(c12_n(d) * c12_t(5 - d) for d in range(5))
    @table(6)
    def c15_t(k: Nat) -> Real:
        return c15_r + sum(c15_n(k + i) for i in range(5 - k))
    @table(5, 5, 5)
    def c16_(d: Nat, i: Nat, j: Nat) -> Real:
        return ((1) * c14_(d, i, j) + (1) * c15_(d, i, j)) if i + j <= d else 0
    @table(5)
    def c16_n(d: Nat) -> Real:
        return sum(abs(c16_(d, i, j)) for i in range(d + 1) for j in range(d - i + 1))
    c16_r = abs(1) * c14_r + abs(1) * c15_r
    @table(6)
    def c16_t(k: Nat) -> Real:
        return c16_r + sum(c16_n(k + i) for i in range(5 - k))
    @table(5, 5, 5)
    def c17_(d: Nat, i: Nat, j: Nat) -> Real:
        return (sum(c13_(e, k, l) * c13_(d - e, i - k, j - l) if k + l <= e and i + j + e <= d + k + l else 0 for e in range(d + 1) for k in range(i + 1) for l in range(j + 1))) if i + j <= d else 0
    @table(5)
    def c17_n(d: Nat) -> Real:
        return sum(abs(c17_(d, i, j)) for i in range(d + 1) for j in range(d - i + 1))
    c17_r = c13_r * c13_t(0) + sum(c13_n(d) * c13_t(5 - d) for d in range(5))
    @table(6)
    def c17_t(k: Nat) -> Real:
        return c17_r + sum(c17_n(k + i) for i in range(5 - k))
    @table(5, 5, 5)
    def c18_(d: Nat, i: Nat, j: Nat) -> Real:
        return ((1) * c16_(d, i, j) + (1) * c17_(d, i, j)) if i + j <= d else 0
    @table(5)
    def c18_n(d: Nat) -> Real:
        return sum(abs(c18_(d, i, j)) for i in range(d + 1) for j in range(d - i + 1))
    c18_r = abs(1) * c16_r + abs(1) * c17_r
    @table(6)
    def c18_t(k: Nat) -> Real:
        return c18_r + sum(c18_n(k + i) for i in range(5 - k))
    @table(5, 5, 5)
    def g19_(d: Nat, i: Nat, j: Nat) -> Real:
        return 0 if d == 0 else -c8_(d, i, j) / c8_(0, 0, 0)
    @table(5, 5, 5)
    def g19_0(d: Nat, i: Nat, j: Nat) -> Real:
        return g19_(d, i, j) + sum(g19_(e, k, l) * g19_(d - e, i - k, j - l) if k + l <= e and i + j + e <= d + k + l else 0 for e in range(d) for k in range(i + 1) for l in range(j + 1)) if i + j <= d else 0
    @table(5, 5, 5)
    def g19_1(d: Nat, i: Nat, j: Nat) -> Real:
        return g19_(d, i, j) + sum(g19_(e, k, l) * g19_0(d - e, i - k, j - l) if k + l <= e and i + j + e <= d + k + l else 0 for e in range(d) for k in range(i + 1) for l in range(j + 1)) if i + j <= d else 0
    @table(5, 5, 5)
    def g19_2(d: Nat, i: Nat, j: Nat) -> Real:
        return g19_(d, i, j) + sum(g19_(e, k, l) * g19_1(d - e, i - k, j - l) if k + l <= e and i + j + e <= d + k + l else 0 for e in range(d) for k in range(i + 1) for l in range(j + 1)) if i + j <= d else 0
    @table(5, 5, 5)
    def c19_(d: Nat, i: Nat, j: Nat) -> Real:
        return (1 if d == 0 else g19_2(d, i, j)) / c8_(0, 0, 0)
    @table(5)
    def c19_n(d: Nat) -> Real:
        return sum(abs(c19_(d, i, j)) for i in range(d + 1) for j in range(d - i + 1))
    c19_r = real(0)
    @table(6)
    def c19_t(k: Nat) -> Real:
        return c19_r + sum(c19_n(k + i) for i in range(5 - k))
    @table(5, 5, 5)
    def c20_(d: Nat, i: Nat, j: Nat) -> Real:
        return (sum(c8_(e, k, l) * c19_(d - e, i - k, j - l) if k + l <= e and i + j + e <= d + k + l else 0 for e in range(d + 1) for k in range(i + 1) for l in range(j + 1))) if i + j <= d else 0
    @table(5)
    def c20_n(d: Nat) -> Real:
        return sum(abs(c20_(d, i, j)) for i in range(d + 1) for j in range(d - i + 1))
    c20_r = c8_r * c19_t(0) + sum(c8_n(d) * c19_t(5 - d) for d in range(5))
    @table(6)
    def c20_t(k: Nat) -> Real:
        return c20_r + sum(c20_n(k + i) for i in range(5 - k))
    @table(5, 5, 5)
    def c21_(d: Nat, i: Nat, j: Nat) -> Real:
        return ((1) * c20_(d, i, j) + (-1) * c0_(d, i, j)) if i + j <= d else 0
    @table(5)
    def c21_n(d: Nat) -> Real:
        return sum(abs(c21_(d, i, j)) for i in range(d + 1) for j in range(d - i + 1))
    c21_r = abs(1) * c20_r + abs(-1) * c0_r
    @table(6)
    def c21_t(k: Nat) -> Real:
        return c21_r + sum(c21_n(k + i) for i in range(5 - k))
    @table(5, 5, 5)
    def c22_(d: Nat, i: Nat, j: Nat) -> Real:
        return c19_(d, i, j)
    @table(5)
    def c22_n(d: Nat) -> Real:
        return sum(abs(c22_(d, i, j)) for i in range(d + 1) for j in range(d - i + 1))
    c22_r = c21_t(0) / (c8_(0, 0, 0) - c8_t(1))
    @table(6)
    def c22_t(k: Nat) -> Real:
        return c22_r + sum(c22_n(k + i) for i in range(5 - k))
    @table(5, 5, 5)
    def c23_(d: Nat, i: Nat, j: Nat) -> Real:
        return ((1) * c0_(d, i, j) + (kap()) * c8_(d, i, j)) if i + j <= d else 0
    @table(5)
    def c23_n(d: Nat) -> Real:
        return sum(abs(c23_(d, i, j)) for i in range(d + 1) for j in range(d - i + 1))
    c23_r = abs(1) * c0_r + abs(kap()) * c8_r
    @table(6)
    def c23_t(k: Nat) -> Real:
        return c23_r + sum(c23_n(k + i) for i in range(5 - k))
    @table(5, 5, 5)
    def g24_(d: Nat, i: Nat, j: Nat) -> Real:
        return 0 if d == 0 else -c23_(d, i, j) / c23_(0, 0, 0)
    @table(5, 5, 5)
    def g24_0(d: Nat, i: Nat, j: Nat) -> Real:
        return g24_(d, i, j) + sum(g24_(e, k, l) * g24_(d - e, i - k, j - l) if k + l <= e and i + j + e <= d + k + l else 0 for e in range(d) for k in range(i + 1) for l in range(j + 1)) if i + j <= d else 0
    @table(5, 5, 5)
    def g24_1(d: Nat, i: Nat, j: Nat) -> Real:
        return g24_(d, i, j) + sum(g24_(e, k, l) * g24_0(d - e, i - k, j - l) if k + l <= e and i + j + e <= d + k + l else 0 for e in range(d) for k in range(i + 1) for l in range(j + 1)) if i + j <= d else 0
    @table(5, 5, 5)
    def g24_2(d: Nat, i: Nat, j: Nat) -> Real:
        return g24_(d, i, j) + sum(g24_(e, k, l) * g24_1(d - e, i - k, j - l) if k + l <= e and i + j + e <= d + k + l else 0 for e in range(d) for k in range(i + 1) for l in range(j + 1)) if i + j <= d else 0
    @table(5, 5, 5)
    def c24_(d: Nat, i: Nat, j: Nat) -> Real:
        return (1 if d == 0 else g24_2(d, i, j)) / c23_(0, 0, 0)
    @table(5)
    def c24_n(d: Nat) -> Real:
        return sum(abs(c24_(d, i, j)) for i in range(d + 1) for j in range(d - i + 1))
    c24_r = real(0)
    @table(6)
    def c24_t(k: Nat) -> Real:
        return c24_r + sum(c24_n(k + i) for i in range(5 - k))
    … (21 more lines like those above)
    def c27_(d: Nat, i: Nat, j: Nat) -> Real:
        return c24_(d, i, j)
    @table(5)
    def c27_n(d: Nat) -> Real:
        return sum(abs(c27_(d, i, j)) for i in range(d + 1) for j in range(d - i + 1))
    c27_r = c26_t(0) / (c23_(0, 0, 0) - c23_t(1))
    @table(6)
    def c27_t(k: Nat) -> Real:
        return c27_r + sum(c27_n(k + i) for i in range(5 - k))
    @table(5, 5, 5)
    def c28_(d: Nat, i: Nat, j: Nat) -> Real:
        return ((1) * c0_(d, i, j) + (-kap()) * c8_(d, i, j)) if i + j <= d else 0
    @table(5)
    def c28_n(d: Nat) -> Real:
        return sum(abs(c28_(d, i, j)) for i in range(d + 1) for j in range(d - i + 1))
    c28_r = abs(1) * c0_r + abs(-kap()) * c8_r
    @table(6)
    def c28_t(k: Nat) -> Real:
        return c28_r + sum(c28_n(k + i) for i in range(5 - k))
    @table(5, 5, 5)
    def c29_(d: Nat, i: Nat, j: Nat) -> Real:
        return (sum(c27_(e, k, l) * c22_(d - e, i - k, j - l) if k + l <= e and i + j + e <= d + k + l else 0 for e in range(d + 1) for k in range(i + 1) for l in range(j + 1))) if i + j <= d else 0
    @table(5)
    def c29_n(d: Nat) -> Real:
        return sum(abs(c29_(d, i, j)) for i in range(d + 1) for j in range(d - i + 1))
    c29_r = c27_r * c22_t(0) + sum(c27_n(d) * c22_t(5 - d) for d in range(5))
    @table(6)
    def c29_t(k: Nat) -> Real:
        return c29_r + sum(c29_n(k + i) for i in range(5 - k))
    @table(5, 5, 5)
    def c30_(d: Nat, i: Nat, j: Nat) -> Real:
        return ((chem()) * c8_(d, i, j) + (-ion()) * c28_(d, i, j)) if i + j <= d else 0
    @table(5)
    def c30_n(d: Nat) -> Real:
        return sum(abs(c30_(d, i, j)) for i in range(d + 1) for j in range(d - i + 1))
    c30_r = abs(chem()) * c8_r + abs(-ion()) * c28_r
    @table(6)
    def c30_t(k: Nat) -> Real:
        return c30_r + sum(c30_n(k + i) for i in range(5 - k))
    @table(5, 5, 5)
    def c31_(d: Nat, i: Nat, j: Nat) -> Real:
        return (sum(c9_(e, k, l) * c22_(d - e, i - k, j - l) if k + l <= e and i + j + e <= d + k + l else 0 for e in range(d + 1) for k in range(i + 1) for l in range(j + 1))) if i + j <= d else 0
    @table(5)
    def c31_n(d: Nat) -> Real:
        return sum(abs(c31_(d, i, j)) for i in range(d + 1) for j in range(d - i + 1))
    c31_r = c9_r * c22_t(0) + sum(c9_n(d) * c22_t(5 - d) for d in range(5))
    @table(6)
    def c31_t(k: Nat) -> Real:
        return c31_r + sum(c31_n(k + i) for i in range(5 - k))
    @table(5, 5, 5)
    def c32_(d: Nat, i: Nat, j: Nat) -> Real:
        return ((-1) * c10_(d, i, j) + (1 / 2) * c31_(d, i, j)) if i + j <= d else 0
    @table(5)
    def c32_n(d: Nat) -> Real:
        return sum(abs(c32_(d, i, j)) for i in range(d + 1) for j in range(d - i + 1))
    c32_r = abs(-1) * c10_r + abs(1 / 2) * c31_r
    @table(6)
    def c32_t(k: Nat) -> Real:
        return c32_r + sum(c32_n(k + i) for i in range(5 - k))
    … (41 more lines like those above)
    def c37_(d: Nat, i: Nat, j: Nat) -> Real:
        return ((1) * c34_(d, i, j) + (1 / 8) * c36_(d, i, j)) if i + j <= d else 0
    @table(5)
    def c37_n(d: Nat) -> Real:
        return sum(abs(c37_(d, i, j)) for i in range(d + 1) for j in range(d - i + 1))
    c37_r = abs(1) * c34_r + abs(1 / 8) * c36_r
    @table(6)
    def c37_t(k: Nat) -> Real:
        return c37_r + sum(c37_n(k + i) for i in range(5 - k))
    @table(5, 5, 5)
    def g38_(d: Nat, i: Nat, j: Nat) -> Real:
        return 0 if d == 0 else -c3_(d, i, j) / c3_(0, 0, 0)
    @table(5, 5, 5)
    def g38_0(d: Nat, i: Nat, j: Nat) -> Real:
        return g38_(d, i, j) + sum(g38_(e, k, l) * g38_(d - e, i - k, j - l) if k + l <= e and i + j + e <= d + k + l else 0 for e in range(d) for k in range(i + 1) for l in range(j + 1)) if i + j <= d else 0
    @table(5, 5, 5)
    def g38_1(d: Nat, i: Nat, j: Nat) -> Real:
        return g38_(d, i, j) + sum(g38_(e, k, l) * g38_0(d - e, i - k, j - l) if k + l <= e and i + j + e <= d + k + l else 0 for e in range(d) for k in range(i + 1) for l in range(j + 1)) if i + j <= d else 0
    @table(5, 5, 5)
    def g38_2(d: Nat, i: Nat, j: Nat) -> Real:
        return g38_(d, i, j) + sum(g38_(e, k, l) * g38_1(d - e, i - k, j - l) if k + l <= e and i + j + e <= d + k + l else 0 for e in range(d) for k in range(i + 1) for l in range(j + 1)) if i + j <= d else 0
    @table(5, 5, 5)
    def c38_(d: Nat, i: Nat, j: Nat) -> Real:
        return (1 if d == 0 else g38_2(d, i, j)) / c3_(0, 0, 0)
    @table(5)
    def c38_n(d: Nat) -> Real:
        return sum(abs(c38_(d, i, j)) for i in range(d + 1) for j in range(d - i + 1))
    … (25 more lines like those above)
    def c41_(d: Nat, i: Nat, j: Nat) -> Real:
        return c38_(d, i, j)
    @table(5)
    def c41_n(d: Nat) -> Real:
        return sum(abs(c41_(d, i, j)) for i in range(d + 1) for j in range(d - i + 1))
    c41_r = c40_t(0) / (c3_(0, 0, 0) - c3_t(1))
    @table(6)
    def c41_t(k: Nat) -> Real:
        return c41_r + sum(c41_n(k + i) for i in range(5 - k))
    … (59 more lines like those above)
        return c47_r + sum(c47_n(k + i) for i in range(5 - k))
    c47_s = c47_r + sum(abs(c47_(d, i, j)) * real(i * (i - 1) + j * (j - 1) + (d - i - j) * (d - i - j - 1)) for d in range(5) for i in range(d + 1) for j in range(d - i + 1)) / 32
    c28_s = c28_r + sum(abs(c28_(d, i, j)) * real(i * (i - 1) + j * (j - 1) + (d - i - j) * (d - i - j - 1)) for d in range(5) for i in range(d + 1) for j in range(d - i + 1)) / 32
    @table(5, 5, 5)
    def c48_(d: Nat, i: Nat, j: Nat) -> Real:
        return ((1000000) * c0_(d, i, j) + (-1) * c18_(d, i, j)) if i + j <= d else 0
    @table(5)
    def c48_n(d: Nat) -> Real:
        return sum(abs(c48_(d, i, j)) for i in range(d + 1) for j in range(d - i + 1))
    c48_r = abs(1000000) * c0_r + abs(-1) * c18_r
    @table(6)
    def c48_t(k: Nat) -> Real:
        return c48_r + sum(c48_n(k + i) for i in range(5 - k))
    c48_s = c48_r + sum(abs(c48_(d, i, j)) * real(i * (i - 1) + j * (j - 1) + (d - i - j) * (d - i - j - 1)) for d in range(5) for i in range(d + 1) for j in range(d - i + 1)) / 32
    @table(5, 5, 5)
    def c49_(d: Nat, i: Nat, j: Nat) -> Real:
        return ((1) * c22_(d, i, j) + (kap()) * c0_(d, i, j)) if i + j <= d else 0
    @table(5)
    def c49_n(d: Nat) -> Real:
        return sum(abs(c49_(d, i, j)) for i in range(d + 1) for j in range(d - i + 1))
    c49_r = abs(1) * c22_r + abs(kap()) * c0_r
    @table(6)
    def c49_t(k: Nat) -> Real:
        return c49_r + sum(c49_n(k + i) for i in range(5 - k))
    … (12 more lines like those above)
    def c51_(d: Nat, i: Nat, j: Nat) -> Real:
        return ((0.43038) * c0_(d, i, j) + (-1) * c5_(d, i, j)) if i + j <= d else 0
    @table(5)
    def c51_n(d: Nat) -> Real:
        return sum(abs(c51_(d, i, j)) for i in range(d + 1) for j in range(d - i + 1))
    c51_r = abs(0.43038) * c0_r + abs(-1) * c5_r
    @table(6)
    def c51_t(k: Nat) -> Real:
        return c51_r + sum(c51_n(k + i) for i in range(5 - k))
    … (63 more lines like those above)
    c57_s = c57_r + sum(abs(c57_(d, i, j)) * real(i * (i - 1) + j * (j - 1) + (d - i - j) * (d - i - j - 1)) for d in range(5) for i in range(d + 1) for j in range(d - i + 1)) / 32
    return (((((((((((1 if (0 < (c57_(0, 0, 0) - c57_t(1)) or all(c57_s < sum(c57_(d, i, j) * nodes(f, g, k, d, i, j) for d in range(5) for i in range(d + 1) for j in range(d - i + 1)) for f in range(5) for g in range(5) for k in range(5))) else 0) if (0 < (c44_(0, 0, 0) - c44_t(1)) or all(c44_s < sum(c44_(d, i, j) * nodes(f, g, k, d, i, j) for d in range(5) for i in range(d + 1) for j in range(d - i + 1)) for f in range(5) for g in range(5) for k in range(5))) else 0) if (0 < (c3_(0, 0, 0) - c3_t(1)) or all(c3_s < sum(c3_(d, i, j) * nodes(f, g, k, d, i, j) for d in range(5) for i in range(d + 1) for j in range(d - i + 1)) for f in range(5) for g in range(5) for k in range(5))) else 0) if (0 < (c51_(0, 0, 0) - c51_t(1)) or all(c51_s < sum(c51_(d, i, j) * nodes(f, g, k, d, i, j) for d in range(5) for i in range(d + 1) for j in range(d - i + 1)) for f in range(5) for g in range(5) for k in range(5))) else 0) if (0 < (c50_(0, 0, 0) - c50_t(1)) or all(c50_s < sum(c50_(d, i, j) * nodes(f, g, k, d, i, j) for d in range(5) for i in range(d + 1) for j in range(d - i + 1)) for f in range(5) for g in range(5) for k in range(5))) else 0) if (0 < (c48_(0, 0, 0) - c48_t(1)) or all(c48_s < sum(c48_(d, i, j) * nodes(f, g, k, d, i, j) for d in range(5) for i in range(d + 1) for j in range(d - i + 1)) for f in range(5) for g in range(5) for k in range(5))) else 0) if (0 < (c28_(0, 0, 0) - c28_t(1)) or all(c28_s < sum(c28_(d, i, j) * nodes(f, g, k, d, i, j) for d in range(5) for i in range(d + 1) for j in range(d - i + 1)) for f in range(5) for g in range(5) for k in range(5))) else 0) if (0 < (c47_(0, 0, 0) - c47_t(1)) or all(c47_s < sum(c47_(d, i, j) * nodes(f, g, k, d, i, j) for d in range(5) for i in range(d + 1) for j in range(d - i + 1)) for f in range(5) for g in range(5) for k in range(5))) else 0) if 0 < (c3_(0, 0, 0) - c3_t(1)) else 0) if 0 < (c23_(0, 0, 0) - c23_t(1)) else 0) if 0 < (c8_(0, 0, 0) - c8_t(1)) else 0)
def xN() -> Nat: ...
def xiv(n: Nat, k: Nat) -> Nat: ...
def xch(n: Nat) -> Nat: ...
def xax(n: Nat) -> Nat: ...
def xlo(n: Nat, k: Nat) -> Real:
    return xm(k, xiv(n, k)) - xh(k, xiv(n, k))
def xhi(n: Nat, k: Nat) -> Real:
    return xm(k, xiv(n, k)) + xh(k, xiv(n, k))
assert all(xch(n) == 0 or (n < xch(n) and xch(n) + 1 < xN() and xlo(xch(n) + 1, xax(n)) <= xhi(xch(n), xax(n)) and all(xlo(xch(n), k) <= xlo(n, k) and xhi(n, k) <= xhi(xch(n) + 1, k) and (k == xax(n) or xlo(xch(n) + 1, k) <= xlo(n, k) and xhi(n, k) <= xhi(xch(n), k)) for k in range(3)))  for n in range(xN()))
assert all(xch(n) != 0 or xcell(xiv(n, 0), xiv(n, 1), xiv(n, 2)) == 1  for n in range(xN()))
assert 0 < xN() and all(xlo(0, k) <= -65536 and 65536 <= xhi(0, k) for k in range(3))

def bn() -> Nat: ...
def be(p: Nat) -> Real: ...
def bx(p: Nat, k: Nat) -> Real: ...
def sL(i: Nat, p: Nat) -> Real: ...
def sPi(i: Nat, m: Nat) -> Real: ...
def sV(m: Nat, p: Nat) -> Real: ...
def vg(i: Nat) -> Real: ...
def vm() -> Nat: ...
def sm() -> Nat: ...
@table(Pn() + bn())
def ue(p: Nat) -> Real:
    return Pe(p) if p < Pn() else be(p - Pn())
@table(Pn() + bn(), 3)
def ux(p: Nat, k: Nat) -> Real:
    return Px(p, k) if p < Pn() else bx(p - Pn(), k)
tau = 0.49998608
def Oe(t: Nat) -> Real:
    return 0
def Oc(t: Nat) -> Real:
    return 1
def Ox(t: Nat, k: Nat) -> Real:
    return 0
def On() -> Nat:
    return 1
@table(Pn() + bn(), An())
def dsA(p: Nat, t: Nat) -> Real:
    return sum((ux(p, k) - Ax(t, k))**2 for k in range(3))
def mA0(p: Nat, q: Nat) -> Real:
    d = sum((ux(p, k) - ux(q, k))**2 for k in range(3))
    return rtpi**3 * sum(Ac(t) * tri0(ue(p), ue(q), Ae(t), d, dsA(p, t), dsA(q, t)) for t in range(An()))
@table(Pn() + bn(), Bn())
def dsB(p: Nat, t: Nat) -> Real:
    return sum((ux(p, k) - Bx(t, k))**2 for k in range(3))
def mB0(p: Nat, q: Nat) -> Real:
    d = sum((ux(p, k) - ux(q, k))**2 for k in range(3))
    return rtpi**3 * sum(Bc(t) * tri0(ue(p), ue(q), Be(t), d, dsB(p, t), dsB(q, t)) for t in range(Bn()))
def mB1(p: Nat, q: Nat) -> Real:
    d = sum((ux(p, k) - ux(q, k))**2 for k in range(3))
    return rtpi**3 * sum(Bc(t) * tri1(ue(p), ue(q), Be(t), d, dsB(p, t), dsB(q, t)) for t in range(Bn()))
@table(Pn() + bn(), Cn())
def dsC(p: Nat, t: Nat) -> Real:
    return sum((ux(p, k) - Cx(t, k))**2 for k in range(3))
def mC0(p: Nat, q: Nat) -> Real:
    d = sum((ux(p, k) - ux(q, k))**2 for k in range(3))
    return rtpi**3 * sum(Cc(t) * tri0(ue(p), ue(q), Ce(t), d, dsC(p, t), dsC(q, t)) for t in range(Cn()))
def mC1(p: Nat, q: Nat) -> Real:
    d = sum((ux(p, k) - ux(q, k))**2 for k in range(3))
    return rtpi**3 * sum(Cc(t) * tri1(ue(p), ue(q), Ce(t), d, dsC(p, t), dsC(q, t)) for t in range(Cn()))
def mC2(p: Nat, q: Nat) -> Real:
    d = sum((ux(p, k) - ux(q, k))**2 for k in range(3))
    return rtpi**3 * sum(Cc(t) * tri2(ue(p), ue(q), Ce(t), d, dsC(p, t), dsC(q, t)) for t in range(Cn()))
@table(Pn() + bn(), Dn())
def dsD(p: Nat, t: Nat) -> Real:
    return sum((ux(p, k) - Dx(t, k))**2 for k in range(3))
def mD0(p: Nat, q: Nat) -> Real:
    d = sum((ux(p, k) - ux(q, k))**2 for k in range(3))
    return rtpi**3 * sum(Dc(t) * tri0(ue(p), ue(q), De(t), d, dsD(p, t), dsD(q, t)) for t in range(Dn()))
@table(Pn() + bn(), Vn_())
def dsV(p: Nat, t: Nat) -> Real:
    return sum((ux(p, k) - Vx(t, k))**2 for k in range(3))
def mV0(p: Nat, q: Nat) -> Real:
    d = sum((ux(p, k) - ux(q, k))**2 for k in range(3))
    return rtpi**3 * sum(Vc(t) * tri0(ue(p), ue(q), Ve(t), d, dsV(p, t), dsV(q, t)) for t in range(Vn_()))
@table(Pn() + bn(), En_())
def dsE(p: Nat, t: Nat) -> Real:
    return sum((ux(p, k) - Ex(t, k))**2 for k in range(3))
def mE0(p: Nat, q: Nat) -> Real:
    d = sum((ux(p, k) - ux(q, k))**2 for k in range(3))
    return rtpi**3 * sum(Ec(t) * tri0(ue(p), ue(q), Ee(t), d, dsE(p, t), dsE(q, t)) for t in range(En_()))
@table(Pn() + bn(), On())
def dsO(p: Nat, t: Nat) -> Real:
    return sum((ux(p, k) - Ox(t, k))**2 for k in range(3))
def mO0(p: Nat, q: Nat) -> Real:
    d = sum((ux(p, k) - ux(q, k))**2 for k in range(3))
    return rtpi**3 * sum(Oc(t) * tri0(ue(p), ue(q), Oe(t), d, dsO(p, t), dsO(q, t)) for t in range(On()))
def mO1(p: Nat, q: Nat) -> Real:
    d = sum((ux(p, k) - ux(q, k))**2 for k in range(3))
    return rtpi**3 * sum(Oc(t) * tri1(ue(p), ue(q), Oe(t), d, dsO(p, t), dsO(q, t)) for t in range(On()))
@table(bn(), bn())
def mQs(p: Nat, q: Nat) -> Real:
    return mA0(Pn() + p, Pn() + q) + mV0(Pn() + p, Pn() + q) + mE0(Pn() + p, Pn() + q) + tau**2 * mC2(Pn() + p, Pn() + q) if q <= p else 0
@table(bn(), bn())
def mQ(p: Nat, q: Nat) -> Real:
    return tau * mO1(Pn() + p, Pn() + q) + 2 * tau * mB1(Pn() + p, Pn() + q) + mQs(max(p, q), min(p, q))
@table(Pn() + bn(), bn())
def mS(k: Nat, q: Nat) -> Real:
    return mO0(k, Pn() + q)
@table(Pn() + bn(), bn())
def mX(k: Nat, q: Nat) -> Real:
    return mS(k, q) + mB0(k, Pn() + q) + tau * mC1(k, Pn() + q)
@table(Pn() + bn(), Pn() + bn())
def mCs(p: Nat, q: Nat) -> Real:
    return mC0(p, q) if q <= p else 0
@table(Pn() + bn(), Pn() + bn())
def mC(p: Nat, q: Nat) -> Real:
    return mCs(max(p, q), min(p, q))
@table(bn(), bn())
def mD(p: Nat, q: Nat) -> Real:
    return mD0(Pn() + p, Pn() + q)
@table(Pn())
def sd(j: Nat) -> Real:
    return 2 * Pe(j) * Pc(j) * sqrt(Pe(j) / pi)**3
@table(Pn(), bn())
def sA(i: Nat, p: Nat) -> Real:
    return sL(i, p)
@table(Pn(), Pn())
def sz(i: Nat, j: Nat) -> Real:
    return (real(1) if i == j else 0) - sum(sA(i, p) * mS(j, p) for p in range(bn()))
@table(Pn(), Pn() + bn())
def sb(i: Nat, k: Nat) -> Real:
    return sd(k) * sz(i, k) if k < Pn() else -sum(sPi(i, m) * sV(m, k - Pn()) for m in range(sm()))
@table(Pn(), bn())
def sQ(j: Nat, p: Nat) -> Real:
    return sum(mQ(p, q) * sA(j, q) for q in range(bn()))
@table(Pn(), Pn() + bn())
def sX(j: Nat, k: Nat) -> Real:
    return 2 * sum(mX(k, q) * sA(j, q) for q in range(bn())) + sum(mC(k, q) * sb(j, q) for q in range(Pn() + bn())) + (sz(j, k) - 2 * (real(1) if j == k else 0) if k < Pn() else 0)
def vP(r: Real, R: Real, k: Nat) -> Real:
    return qm_below_poles(0.00000012, -1, 5, r, R, k) + sum(qm_below_gaussian(vc(j + 1), ve(j + 1), 5, r, R, k) for j in range(vn() - 1)) + sum(qm_below_gaussian(dc(j) / 2, de(j), 5, r, R, k) for j in range(dn()))
assert all(0 < ue(p) for p in range(Pn() + bn()))
assert all(0 <= Pc(p) for p in range(Pn()))
assert all(0 <= de(j) and 0 <= dc(j) for j in range(dn())) and all(0 <= ve(j) for j in range(vn())) and 0 < vm() and vg(0) == 0 and vg(vm()) == 0 and 0 < dn()
assert all(-vc(0) <= vP(vg(i), vg(i + 1), 0) + sum(min(0, vP(vg(i), vg(i + 1), k + 1)) for k in range(5)) for i in range(vm()))
assert all(0 < de(j) for j in range(dn())) and sum(dc(j) / de(j) for j in range(dn())) <= 0.0006 * 2.7 and ve(0) == 0 and 0 < vn()
assert 0 < show(30 * chem() - zsq / 2 - 2 * kap() * (-299.744 - ion()) - 2 * sum(sV(m, p) * sum(mD(p, q) * sV(m, q) for q in range(bn())) for m in range(sm()) for p in range(bn())))
assert psd(Pn(), lambda i, j: -sum(sA(i, p) * sQ(j, p) for p in range(bn())) - sum(sb(i, k) * sX(j, k) for k in range(Pn() + bn())) - sum(sPi(i, m) * sPi(j, m) for m in range(sm())))

bits = 64
assert ion() <= 2.03
```

The certificate's arrays, by value or by size: pe = [0.0, 0.025, 0.05, 0.1, 0.2, 0.4, 0.8, 1.6, 3.2, 6.4, 12.8, 25.6]; pt: 4 × 12; se: 26; st: 4 × 26; ke: 15; kR: 4 × 7 × 15 × 15; kZ: 4 × 7 × 15 × 13; ve: 30; vc: 30; de: 17; dc: 17; kap = 0.22477089567314087; chem = 8.36; ion = 2.03; pn = 12; sn = 26; vn = 30; dn = 17; kn = [15, 12, 10, 9, 8, 8, 8]; bn = 540; be: 540; bx: 540 × 3; sL: 846 × 540; sPi: 846 × 15; sV: 15 × 540; sm = 15; vg: 902; vm = 901; hn = 77; An = 330; Ac: 330; Ae: 330; Ax: 330 × 3; Bn = 190; Bc: 190; Be: 190; Bx: 190 × 3; Cn = 110; Cc: 110; Ce: 110; Cx: 110 × 3; Dn = 100; Dc: 100; De: 100; Dx: 100 × 3; Pn = 846; Pc: 846; Pe: 846; Px: 846 × 3; ha: 77; hc: 77 × 3; hC: 2 × 15 × 77; kN = [54467, 54419, 55681, 58029]; kI = 333; km: 3 × 333; kh: 3 × 333; kiv: 4 × 58029 × 3; kax: 4 × 58029; kch: 4 × 58029; xN = 313909; xI = 1837; xm: 3 × 1837; xh: 3 × 1837; xiv: 313909 × 3; xax: 313909; xch: 313909.

The calls to `show` printed:

```text
[-299.7448308265383419835004 +/- 5.40e-7]
[0.02374446054360162400298506 +/- 3.87e-14]
```

## Proof

Comments that start with `-->` or `/->` are Lean's own output: what is new in the first goal and its hypotheses before the next tactic, apart from very long entries. In them, … is a subterm that hasn't changed since that goal or hypothesis was last shown.

```lean
-- Left out here: 1240 repetitive declarations (Config, unit, unitOf, …, orbitals_of_gramSchmidt).
section
noncomputable section
namespace W
open QM Finset Function

def Vn (y : Space) : ℝ := (nuclei.map fun n => n.1 / ‖y - n.2‖).sum
@[fun_prop] lemma Vn_w : Weight Vn := by
  unfold Vn; simp only [nuclei, List.map_cons, List.map_nil, List.sum_cons, List.sum_nil]; /-> ⊢ Weight fun y => 6 / ‖y - !₂[0.303, 0.412, -3.541]‖ + (6 / ‖y - !₂[-0.19, -0.223, -1.334]‖ + (7 / ‖y - !₂[2e-3, -1.156, 0.885]‖ + (8 / ‖y - !₂[-44e-3, 0.804, 2.986]‖ + (1 / ‖y - !₂[-0.776, 0.769, -5.224]‖ + (1 / ‖y - !₂[0.434, -0.245, 4.389]‖ + 0))))) -/ fun_prop
lemma Vn_nn (y) : 0 ≤ Vn y := by
  simp only [Vn, nuclei, List.map_cons, List.map_nil, List.sum_cons, List.sum_nil]; /-> ⊢ 0 ≤ 6 / ‖y - !₂[0.303, 0.412, -3.541]‖ + (6 / ‖y - !₂[-0.19, -0.223, -1.334]‖ + (7 / ‖y - !₂[2e-3, -1.156, 0.885]‖ + (8 / ‖y - !₂[-44e-3, 0.804, 2.986]‖ + (1 / ‖y - !₂[-0.776, 0.769, -5.224]‖ + (1 / ‖y - !₂[0.434, -0.245, 4.389]‖ + 0))))) -/ positivity
def pot {N} (x : Config N) : ℝ := (∑ i, ∑ j, 1 / ‖x i - x j‖) / 2 - ∑ i, Vn (x i) + nuclearRepulsion nuclei
lemma pot_eq {N up} (x : Config N) : (molecule N up nuclei).potential x = pot x := by
  have h : ∑ i, ∑ j ∈ Iio i, 1 / ‖x i - x j‖ = (∑ i, ∑ j, 1 / ‖x i - x j‖) / 2 := by
    simp only [← filter_gt_eq_Iio, sum_filter]
    --> ⊢ (∑ x_1, ∑ a, if a < x_1 then 1 / ‖x x_1 - x a‖ else 0) = (∑ i, ∑ j, 1 / ‖x i - x j‖) / 2
    rw [eq_div_iff two_ne_zero, mul_two]
    --> ⊢ (… + ∑ x_1, ∑ a, if a < x_1 then 1 / ‖x x_1 - x a‖ else 0) = ∑ i, ∑ j, 1 / ‖x i - x j‖
    nth_rw 1 [sum_comm]
    --> ⊢ ((∑ y, ∑ x_1, if y < x_1 then 1 / ‖x x_1 - x y‖ else 0) + …) = ∑ i, ∑ j, 1 / ‖x i - x j‖
    simp only [← sum_add_distrib]
    --> ⊢ ∑ x_1, ∑ x_2, ((if x_1 < x_2 then 1 / ‖x x_2 - x x_1‖ else 0) + if x_2 < x_1 then 1 / ‖x x_1 - x x_2‖ else 0) = ∑ i, ∑ j, 1 / ‖x i - x j‖
    refine sum_congr rfl fun i _ => sum_congr rfl fun j _ => ?_
    --> i : Fin N;  x✝¹ : i ∈ univ;  j : Fin N;  x✝ : j ∈ univ
    --> ⊢ ((if i < j then 1 / ‖x j - x i‖ else 0) + if j < i then 1 / ‖x i - x j‖ else 0) = 1 / ‖x i - x j‖
    rcases lt_trichotomy i j with h | h | h
    --> h : i < j
    · simp [h, h.not_gt, norm_sub_rev]
    --> h : i = j
    · simp [h]
    --> h : j < i
    · simp [h, h.not_gt]
  simp only [molecule, coulomb, pot, sum_sub_distrib, h, Vn]
@[fun_prop] lemma pot_w {N} : Weight (pot (N := N)) := by
  have := Weight.molecule (N := N) 0 nuclei
  --> this : Weight (molecule N 0 nuclei).potential
  rwa [funext pot_eq] at this
@[fun_prop] lemma Vi_w {N} (i : Fin N) : Weight fun x : Config N => Vn (x i) := Vn_w.comp (Slice.one i).onto
def dens {N} (ψ : Config N → ℝ) (x : Config N) : ℝ := (∑ i, gradSqOf i ψ x) / 2 + pot x * ψ x ^ 2
lemma en_eq {N up} (ψ : Config N → ℝ) : (molecule N up nuclei).energy ψ = ∫ x, dens ψ x := by
  simp only [Particles.energy, pot_eq, kinetic_eq]; /-> ⊢ ∫ (x : Fin N → Space), ∑ i, gradSqOf i ψ x / (2 * (molecule N up nuclei).mass i) + pot x * ψ x ^ 2 = ∫ (x : Config N), dens ψ x -/ simp [molecule, dens, sum_div]
@[fun_prop] lemma dens_d {N} {ψ : Config N → ℝ} (h : Test ψ) : Decays (dens ψ) := by unfold dens; /-> ⊢ Decays fun x => (∑ i, gradSqOf i ψ x) / 2 + pot x * ψ x ^ 2 -/ fun_prop
def En (N : ℕ) := (molecule N 15 nuclei).groundEnergy
lemma En_le {N} {ψ : Config N → ℝ} (h : Test ψ) (p : Pauli 15 ψ) : En N * ∫ x, ψ x ^ 2 ≤ ∫ x, dens ψ x := by
  rw [← en_eq (up := 15)]; /-> ⊢ En N * ∫ (x : Config N), ψ x ^ 2 ≤ (molecule N 15 nuclei).energy ψ -/ exact (regular_molecule N 15 nuclei).le_groundEnergy_iff.1 le_rfl ψ h p
lemma pot_split {n N} (e : Fin n → Fin N) (i : Fin N) (h : ∀ f : Fin N → ℝ, ∑ j, f j = f i + ∑ a, f (e a)) (x : Config N) :
    pot x = pot (fun a => x (e a)) - Vn (x i) + ∑ j, 1 / ‖x i - x j‖ := by
  simp only [pot, h, sum_add_distrib, norm_sub_rev _ (x i)]; simp only [sub_self, norm_zero, div_zero]; /-> ⊢ (0 + ∑ a, 1 / ‖x i - x (e a)‖ + (∑ x_1, 1 / ‖x i - x (e x_1)‖ + ∑ x_1, ∑ a, 1 / ‖x (e x_1) - x (e a)‖)) / 2 - (Vn (x i) + ∑ a, Vn (x (e a))) + nuclearRepulsion nuclei = (∑ x_1, ∑ a, 1 / ‖x (e x_1) - x (e a)‖) / 2 - ∑ a, Vn (x (e a)) + nuclearRepulsion nuclei - Vn (x i) + (0 + ∑ a, 1 / ‖x i - x (e a)‖) -/ ring

lemma removal {ψ : Config 30 → ℝ} (h : Test ψ) (p : Pauli 15 ψ) (i : Fin 30) {b : Space → ℝ} (hb : Tempered b) (b0 : ∀ y, 0 ≤ b y) :
    ∫ x, b (x i) * (En 29 * ψ x ^ 2) ≤ ∫ x, b (x i) * (dens ψ x - gradSqOf i ψ x / 2 + Vn (x i) * ψ x ^ 2 - (∑ j, 1 / ‖x i - x j‖) * ψ x ^ 2) := by
  obtain ⟨e, he, h1, h2, h3⟩ : ∃ e : Fin 29 → Fin 30, Injective e ∧ (∀ a, i ≠ e a) ∧ (∀ f : Fin 30 → ℝ, ∑ j, f j = f i + ∑ a, f (e a)) ∧
      ∀ a b : Fin 29, (a.val < 15 ↔ b.val < 15) → ((e a).val < 15 ↔ (e b).val < 15) := by
    have v (a : Fin 29) : (i.succAbove a).val = if a.val < i.val then a.val else a.val + 1 := by
      simp [Fin.succAbove, Fin.lt_def, apply_ite Fin.val]
    by_cases hi : i.val < 15
    --> hi : ↑i < 15
    · refine ⟨fun a => i.succAbove a.rev, Fin.succAbove_right_injective.comp Fin.rev_injective, by simp, fun f => ?_, fun a b => ?_⟩
      --> f : Fin 30 → ℝ  ⊢ ∑ j, f j = f i + ∑ a, f ((fun a => i.succAbove a.rev) a)
      · rw [Fin.sum_univ_succAbove f i, ← Equiv.sum_comp Fin.revPerm]; /-> ⊢ f i + ∑ i_1, f (i.succAbove (Fin.revPerm i_1)) = f i + ∑ a, f ((fun a => i.succAbove a.rev) a) -/ rfl
      --> hb : Tempered b✝;  b0 : ∀ (y : Space), 0 ≤ b✝ y;  a b : Fin 29
      --> ⊢ (↑a < 15 ↔ ↑b < 15) → (↑((fun a => i.succAbove a.rev) a) < 15 ↔ ↑((fun a => i.succAbove a.rev) b) < 15)
      · simp only [v, Fin.val_rev]; /-> ⊢ (↑a < 15 ↔ ↑b < 15) → ((if 29 - (↑a + 1) < ↑i then 29 - (↑a + 1) else 29 - (↑a + 1) + 1) < 15 ↔ (if 29 - (↑b + 1) < ↑i then 29 - (↑b + 1) else 29 - (↑b + 1) + 1) < 15) -/ split_ifs <;> omega
    --> hi : ¬↑i < 15
    · refine ⟨i.succAbove, Fin.succAbove_right_injective, by simp, fun f => Fin.sum_univ_succAbove f i, fun a b => ?_⟩
      --> hb : Tempered b✝;  b0 : ∀ (y : Space), 0 ≤ b✝ y;  a b : Fin 29
      --> ⊢ (↑a < 15 ↔ ↑b < 15) → (↑(i.succAbove a) < 15 ↔ ↑(i.succAbove b) < 15)
      simp only [v]; /-> ⊢ (↑a < 15 ↔ ↑b < 15) → ((if ↑a < ↑i then ↑a else ↑a + 1) < 15 ↔ (if ↑b < ↑i then ↑b else ↑b + 1) < 15) -/ split_ifs <;> omega
  refine (Slice.several e he).integral_le (by fun_prop) (by fun_prop) fun x => ?_
  --> x : Config 30  ⊢ (long)
  have q := En_le ((Slice.several e he).test h x) (Slice.several_pauli he p x h3)
  --> q : En 29 * ∫ (x_1 : Config 29), ψ ((Slice.several e he).put x x_1) ^ 2 ≤ ∫ (x_1 : Config 29), dens (fun y => ψ ((Slice.several e he).put x y)) x_1
  --> ⊢ (long)
  have o y := Slice.several_put_other he x y h1
  --> o : ∀ (y : Config 29), (Slice.several e he).put x y i = x i  ⊢ (long)
  have := mul_le_mul_of_nonneg_left q (b0 (x i))
  --> this : b (x i) * (En 29 * ∫ (x_1 : Config 29), ψ ((Slice.several e he).put x x_1) ^ 2) ≤ b (x i) * ∫ (x_1 : Config 29), dens (fun y => ψ ((Slice.several e he).put x y)) x_1
  --> ⊢ (long)
  simp only [← integral_const_mul] at this
  --> this : ∫ (a : Config 29), b (x i) * (En 29 * ψ ((Slice.several e he).put x a) ^ 2) ≤ ∫ (a : Config 29), b (x i) * dens … a
  --> ⊢ (long)
  refine le_of_eq_of_le (congrArg _ (funext fun y => ?_)) (this.trans_eq (congrArg _ (funext fun y => Eq.symm ?_)))
  --> y : Config 29
  --> ⊢ b ((Slice.several e he).put x y i) * (En 29 * ψ ((Slice.several e he).put x y) ^ 2) = b (x i) * (En 29 * ψ ((Slice.several e he).put x y) ^ 2)
  · rw [o]
  --> y : Config 29
  --> ⊢ b ((Slice.several e he).put x y i) * (dens ψ ((Slice.several e he).put x y) - gradSqOf i ψ ((Slice.several e he).put x y) / 2 + Vn ((Slice.several e he).put x y i) * ψ ((Slice.several e he).put x y) ^ 2 - (∑ j, 1 / ‖(Slice.several e he).put x y i - (Slice.several e he).put x y j‖) * ψ ((Slice.several e he).put x y) ^ 2) = b (x i) * dens (fun y => ψ ((Slice.several e he).put x y)) y
  · rw [dens, pot_split e i h2, h2 fun j => gradSqOf j _ _]
    simp only [o, dens, gradSqOf, Slice.pd_put _ h.differentiable, Slice.several_embed, Slice.several_put]
    ring

def cross (w : Space → ℝ) (ψ : Config 30 → ℝ) (i : Fin 30) (x : Config 30) : ℝ := ∑ k, pd (unit k) w (x i) * (ψ x * pd (unitOf i k) ψ x)
lemma pd_slow {w : Space → ℝ} (h : Tempered w) (v) (i : Fin 30) : Slow fun x : Config 30 => pd v w (x i) := by
  have := Slow.pd h v
  --> this : Slow (pd v w)
  generalize pd v w = f at *; /-> f : Space → ℝ;  this : Slow f  ⊢ Slow fun x => f (x i) -/ fun_prop
lemma cross_r {w ψ} (hw : Tempered w) (h : Test ψ) (i) : Rapid (cross w ψ i) :=
  Rapid.sum _ fun k _ => Rapid.slow_mul (by fun_prop) (pd_slow hw _ i)

lemma EL {b : Space → ℝ} (hb : Tempered b) (sb : ContDiff ℝ (⊤ : ℕ∞) b) {B t : ℝ} (t0 : 0 < t) (ht : ∀ y, t * b y ≤ 1/60)
    (hB : ∀ y k, pd (unit k) b y ^ 2 ≤ B) {ψ : Config 30 → ℝ} (h : Test ψ) (p : Pauli 15 ψ) :
    0 ≤ ∫ x, (dens ψ x + (23 * B * t ^ 2 - En 30) * ψ x ^ 2 - t * ((∑ i, b (x i)) * (dens ψ x - En 30 * ψ x ^ 2) + (∑ i, cross b ψ i x) / 2)) := by
  have cr := cross_r hb h
  --> cr : ∀ (i : Fin 30), Rapid (cross b ψ i)
  have db : Differentiable ℝ b := sb.differentiable (by simp)
  have F (x : Config 30) : 1/2 ≤ 1 - t * ∑ i, b (x i) := by
    have := sum_le_sum (s := univ) fun i _ => ht (x i)
    --> this : ∑ i, t * b (x i) ≤ ∑ i, 1 / 60
    rw [← mul_sum] at this; norm_num at this; /-> this : t * ∑ i, b (x i) ≤ 1 / 2 -/ linarith
  have F0 (x : Config 30) : 0 < 1 - t * ∑ i, b (x i) := by linarith [F x]
  obtain ⟨G, hG⟩ : ∃ G : Config 30 → ℝ, G = fun x => √(1 - t * ∑ i, b (x i)) := ⟨_, rfl⟩
  have sG : ContDiff ℝ (⊤ : ℕ∞) G := hG ▸ ContDiff.sqrt (by fun_prop) fun x => (F0 x).ne'
  have G2 x : G x ^ 2 = 1 - t * ∑ i, b (x i) := by rw [hG]; /-> ⊢ (fun x => √(1 - t * ∑ i, b (x i))) x ^ 2 = 1 - t * ∑ i, b (x i) -/ exact Real.sq_sqrt (F0 x).le
  have dG : Differentiable ℝ G := sG.differentiable (by simp)
  have pG i k x : 2 * G x * pd (unitOf i k) G x = - t * pd (unit k) b (x i) := by
    have := congrArg (fun f => pd (unitOf i k) f x) (funext G2)
    --> this : pd (unitOf i k) (fun x => G x ^ 2) x = pd (unitOf i k) (fun x => 1 - t * ∑ i, b (x i)) x
    simp (disch := fun_prop) only [pow_two, pd_mul, pd_sub, pd_const, pd_sum, fun j => pd_particle (x := x) i j k (db _)] at this
    --> this : pd (unitOf i k) G x * G x + G x * pd (unitOf i k) G x = 0 - (0 * ∑ i, b (x i) + t * ∑ x_1, if x_1 = i then pd (unit k) b (x x_1) else 0)
    simp at this; /-> this : pd (unitOf i k) G x * G x + G x * pd (unitOf i k) G x = -(t * pd (unit k) b (x i)) -/ linarith
  have T := h.smooth_mul sG
  --> T : Test fun x => G x * ψ x
  have q := En_le T (fun i j a c x => by simp only [p i j a c x, hG, comp_apply, Equiv.sum_comp (Equiv.swap i j) fun i => b (x i)]; /-> i j : Fin 30;  a : i ≠ j;  c : ↑i < 15 ↔ ↑j < 15;  x : Fin 30 → Space  ⊢ √(1 - t * ∑ i, b (x i)) * -ψ x = -(√(1 - t * ∑ i, b (x i)) * ψ x) -/ ring)
  --> q : En 30 * ∫ (x : Config 30), (G x * ψ x) ^ 2 ≤ ∫ (x : Config 30), dens (fun x => G x * ψ x) x
  rw [← sub_nonneg, ← integral_const_mul, ← integral_sub (dens_d T).integrable ((T.rapid.pow 2).integrable.const_mul _)] at q
  --> q : 0 ≤ ∫ (a : Config 30), dens (fun x => G x * ψ x) a - En 30 * (G a * ψ a) ^ 2
  refine q.trans (integral_mono ((dens_d T).integrable.sub ((T.rapid.pow 2).integrable.const_mul _)) (by fun_prop) fun x => ?_)
  --> x : Config 30  ⊢ dens (fun x => G x * ψ x) x - En 30 * (G x * ψ x) ^ 2 ≤ …
  have a i k : pd (unitOf i k) (fun x => G x * ψ x) x ^ 2 ≤ G x ^ 2 * pd (unitOf i k) ψ x ^ 2 - t * (pd (unit k) b (x i) * (ψ x * pd (unitOf i k) ψ x)) + B * t ^ 2 * 23 / 45 * ψ x ^ 2 := by
    rw [pd_mul (dG _) (h.differentiable _)]
    --> ⊢ (pd (unitOf i k) G x * ψ x + G x * pd (unitOf i k) ψ x) ^ 2 ≤ …
    have : pd (unitOf i k) G x ^ 2 ≤ B * t ^ 2 * 23 / 45 := by
      have h1 := congrArg (· ^ 2) (pG i k x)
      --> h1 : (2 * G x * pd (unitOf i k) G x) ^ 2 = (-t * pd (unit k) b (x i)) ^ 2
      have h2 := F x; rw [← G2] at h2
      --> h2 : 1 / 2 ≤ G x ^ 2
      nlinarith [mul_le_mul_of_nonneg_right (hB (x i) k) (sq_nonneg t), mul_le_mul_of_nonneg_right h2 (sq_nonneg (pd (unitOf i k) G x)), sq_nonneg (pd (unitOf i k) G x)]
    linear_combination ψ x ^ 2 * this + ψ x * pd (unitOf i k) ψ x * pG i k x
  have := sum_le_sum (s := univ) fun i _ => sum_le_sum (s := univ) fun k _ => a i k
  --> this : ∑ i, ∑ i_1, pd (unitOf i i_1) (fun x => G x * ψ x) x ^ 2 ≤ ∑ i, ∑ i_1, (G x ^ 2 * pd (unitOf i i_1) ψ x ^ 2 - t * (pd (unit i_1) b (x i) * (ψ x * pd (unitOf i i_1) ψ x)) + B * t ^ 2 * 23 / 45 * ψ x ^ 2)
  simp only [sum_add_distrib, sum_sub_distrib, ← mul_sum, sum_const, card_univ, Fintype.card_fin, nsmul_eq_mul, G2] at this
  --> this : … ≤ (1 - t * ∑ i, b (x i)) * ∑ i, ∑ i_1, pd (unitOf i i_1) ψ x ^ 2 - t * ∑ i, ∑ i_1, pd (unit i_1) b (x i) * (ψ x * pd (unitOf i i_1) ψ x) + B * t ^ 2 * 23 / 45 * (↑3 * (↑30 * ψ x ^ 2))
  simp only [dens, gradSqOf, cross, mul_pow, G2]
  --> ⊢ (∑ i, ∑ k, pd (unitOf i k) (fun x => G x * ψ x) x ^ 2) / 2 + pot x * ((1 - t * ∑ i, b (x i)) * ψ x ^ 2) - En 30 * ((1 - t * ∑ i, b (x i)) * ψ x ^ 2) ≤ (∑ i, ∑ k, pd (unitOf i k) ψ x ^ 2) / 2 + pot x * ψ x ^ 2 + (23 * B * t ^ 2 - En 30) * ψ x ^ 2 - t * ((∑ i, b (x i)) * ((∑ i, ∑ k, pd (unitOf i k) ψ x ^ 2) / 2 + pot x * ψ x ^ 2 - En 30 * ψ x ^ 2) + (∑ i, ∑ k, pd (unit k) b (x i) * (ψ x * pd (unitOf i k) ψ x)) / 2)
  push_cast at this
  --> this : … ≤ … + B * t ^ 2 * 23 / 45 * (3 * (30 * ψ x ^ 2))
  linarith

def one (a U : Space → ℝ) (u : Space → ℝ) (y : Space) : ℝ := a y * gradSq u y / 2 + (∑ k, pd (unit k) a y * (u y * pd (unit k) u y)) / 2 + U y * u y ^ 2
def oneN (a U : Space → ℝ) (ψ : Config 30 → ℝ) (i : Fin 30) (x : Config 30) : ℝ := a (x i) * gradSqOf i ψ x / 2 + cross a ψ i x / 2 + U (x i) * ψ x ^ 2
lemma oneN_i {a U ψ} (ha : Tempered a) (hU : Weight U) (h : Test ψ) (i) : Integrable (oneN a U ψ i) := by
  have := cross_r ha h i
  --> this : Rapid (cross a ψ i)
  have u : Weight fun x : Config 30 => U (x i) := hU.comp (Slice.one i).onto
  exact Integrable.add (f := fun x => a (x i) * gradSqOf i ψ x / 2 + cross a ψ i x / 2) (by fun_prop) (u.mul_rapid (h.rapid.pow 2)).integrable
lemma fill {a U} {ψ : Config 30 → ℝ} (ha : Tempered a) (hU : Weight U) (h : Test ψ) (p : Pauli 15 ψ) (n1 : ∫ x, ψ x ^ 2 = 1) {m} {f : ℕ → Space → ℝ} (hf : ∀ j, Rapid (f j))
    (H : ∀ u, Test u → 0 ≤ (∫ y, one a U u y) + ∑ j ∈ range m, (∫ y, f j y * u y) ^ 2) :
    0 ≤ (∫ x, ∑ i, oneN a U ψ i x) + 2 * ∑ j ∈ range m, ∫ y, f j y ^ 2 := by
  have A i : 0 ≤ (∫ x, oneN a U ψ i x) + ∑ j ∈ range m, rdm₁ ψ i (f j) (f j) := by
    have l := (Slice.one i).lifts_of_integrable (ψ := ψ) (q := fun u => ∫ y, one a U u y) (oneN_i ha hU h i) fun x => by
      --> x : Config 30
      --> ⊢ ∫ (y : Space), one a U (fun y => ψ ((Slice.one i).put x y)) y = ∫ (y : Space), oneN a U ψ i ((Slice.one i).put x y)
      simp only [one, gradSq, Slice.pd_put _ h.differentiable]; /-> ⊢ ∫ (y : Space), (a y * ∑ x_1, pd ((Slice.one i).embed (unit x_1)) ψ ((Slice.one i).put x y) ^ 2) / 2 + (∑ x_1, pd (unit x_1) a y * (ψ ((Slice.one i).put x y) * pd ((Slice.one i).embed (unit x_1)) ψ ((Slice.one i).put x y))) / 2 + U y * ψ ((Slice.one i).put x y) ^ 2 = … -/ simp [oneN, gradSqOf, cross]
    --> l : (Slice.one i).Lifts ψ (fun u => ∫ (y : Space), one a U u y) (∫ (x : Config 30), oneN a U ψ i x)
    simpa using Slice.Lifts.zero.le (l.add (.sum (range m) fun j _ => (Slice.one i).lifts_overlaps h.rapid (hf j).weight (hf j).weight))
      fun x => by simpa only [pow_two] using H _ ((Slice.one i).test h x)
  have := sum_nonneg (s := univ) fun i _ => A i
  --> this : 0 ≤ ∑ i, ((∫ (x : Config 30), oneN a U ψ i x) + ∑ j ∈ range m, rdm₁ ψ i (f j) (f j))
  rw [sum_add_distrib, sum_comm] at this
  --> this : 0 ≤ (∑ x, ∫ (x_1 : Config 30), oneN a U ψ x x_1) + ∑ y ∈ range m, ∑ x, rdm₁ ψ x (f y) (f y)
  rw [integral_finsetSum _ fun i _ => oneN_i ha hU h i, mul_sum]
  --> ⊢ 0 ≤ (∑ i, ∫ (a_1 : Config 30), oneN a U ψ i a_1) + ∑ i ∈ range m, 2 * ∫ (y : Space), f i y ^ 2
  refine this.trans (add_le_add le_rfl (sum_le_sum fun j _ => ?_))
  --> j : ℕ;  x✝ : j ∈ range m  ⊢ ∑ x, rdm₁ ψ x (f j) (f j) ≤ 2 * ∫ (y : Space), f j y ^ 2
  have b s : - ∫ y, f j y ^ 2 ≤ ∑ i with spin 15 i = s, - rdm₁ ψ i (f j) (f j) := by
    simpa [n1, spinRdm₁] using spinRdm₁_le s p h.rapid (hf j)
  have := add_spins (b 0) (b 1)
  --> this : (-∫ (y : Space), f j y ^ 2) + -∫ (y : Space), f j y ^ 2 ≤ ∑ i, -rdm₁ ψ i (f j) (f j)
  rw [sum_neg_distrib] at this; /-> this : (-∫ (y : Space), f j y ^ 2) + -∫ (y : Space), f j y ^ 2 ≤ -∑ x, rdm₁ ψ x (f j) (f j) -/ linarith

theorem upper {w u : Space → ℝ} {κ I Z E B M : ℝ} (hw : Tempered w) (sw : ContDiff ℝ (⊤ : ℕ∞) w) (hu : Tempered u) (k0 : 0 < κ) (wk : ∀ y, κ ≤ w y) (wM : ∀ y, w y ≤ M)
    (hB : ∀ y k, pd (unit k) w y ^ 2 ≤ B) (hE : En 29 ≤ nuclearRepulsion nuclei + E)
    (pair : ∀ x : Config 30, (∀ i j, i ≠ j → x i ≠ x j) → ∑ i, u (x i) + Z ≤ ∑ i, w (x i) * ∑ j, 1 / ‖x i - x j‖)
    {m} {f : ℕ → Space → ℝ} (hf : ∀ j, Rapid (f j))
    (H : ∀ v, Test v → 0 ≤ (∫ y, one (fun y => w y + κ) (fun y => u y + I * (w y - κ) - (w y + κ) * Vn y) v y) + ∑ j ∈ range m, (∫ y, f j y * v y) ^ 2)
    (fin : 0 < Z - 2 * κ * (E - I) - 2 * ∑ j ∈ range m, ∫ y, f j y ^ 2) : quantity < I := by
  by_contra! hI
  --> hI : I ≤ quantity  ⊢ False
  change I ≤ En 29 - En 30 at hI
  generalize hd : Z - 2 * κ * (E - I) - 2 * ∑ j ∈ range m, ∫ y, f j y ^ 2 = d at fin
  --> d : ℝ;  hd : Z - 2 * κ * (E - I) - 2 * ∑ j ∈ range m, ∫ (y : Space), f j y ^ 2 = d;  fin : 0 < d
  have ev (c e : ℝ) (h : 0 < e) : ∀ᶠ t in nhdsWithin (0:ℝ) (Set.Ioi 0), t * c < e :=
    nhdsWithin_le_nhds (ContinuousAt.eventually_lt (by fun_prop) (by fun_prop) (by simpa))
  obtain ⟨t, ⟨t1, t2⟩, t0 : 0 < t⟩ := (((ev M (1/60) (by norm_num)).and (ev (46 * B) d fin)).and self_mem_nhdsWithin).exists
  --> t : ℝ;  t0 : 0 < t;  t1 : t * M < 1 / 60;  t2 : t * (46 * B) < d
  suffices En 30 + t * d / 2 / (1 + 2 * κ * t) ≤ En 30 by
    --> this : En 30 + t * d / 2 / (1 + 2 * κ * t) ≤ En 30
    have : 0 < t * d / 2 / (1 + 2 * κ * t) := by positivity
    linarith
  refine (regular_molecule 30 15 nuclei).le_groundEnergy_iff_states.2 fun ψ ⟨s, c, p, n1⟩ => ?_
  --> ψ : (Fin 30 → Space) → ℝ;  x✝ : (molecule 30 15 nuclei).IsState ψ;  s : ContDiff ℝ (↑⊤) ψ
  --> c : HasCompactSupport ψ;  p : (molecule 30 15 nuclei).Allowed ψ
  --> n1 : ∫ (x : Fin 30 → Space), ψ x ^ 2 = 1
  --> ⊢ En 30 + t * d / 2 / (1 + 2 * κ * t) ≤ (molecule 30 15 nuclei).energy ψ
  have h : Test ψ := ⟨s, c⟩
  have p1 v y : pd v (fun y => w y - κ) y = pd v w y := by simp [pd, fderiv_sub_const]
  have p2 v y : pd v (fun y => w y + κ) y = pd v w y := by simp [pd]
  have c1 : cross (fun y => w y - κ) = cross w := by unfold cross; /-> ⊢ (fun ψ i x => ∑ k, pd (unit k) (fun y => w y - κ) (x i) * (ψ x * pd (unitOf i k) ψ x)) = fun ψ i x => ∑ k, pd (unit k) w (x i) * (ψ x * pd (unitOf i k) ψ x) -/ simp only [p1]
  have c2 : cross (fun y => w y + κ) = cross w := by unfold cross; /-> ⊢ (fun ψ i x => ∑ k, pd (unit k) (fun y => w y + κ) (x i) * (ψ x * pd (unitOf i k) ψ x)) = fun ψ i x => ∑ k, pd (unit k) w (x i) * (ψ x * pd (unitOf i k) ψ x) -/ simp only [p2]
  have el := EL (b := fun y => w y - κ) (B := B) (by fun_prop) (by fun_prop) t0 (fun y => by nlinarith [wM y]) (by simpa only [p1]) h p
  --> el : 0 ≤ ∫ (x : Config 30), dens ψ x + (23 * B * t ^ 2 - En 30) * ψ x ^ 2 - t * ((∑ i, (w (x i) - κ)) * (dens ψ x - En 30 * ψ x ^ 2) + (∑ i, cross (fun y => w y - κ) ψ i x) / 2)
  have cr := cross_r hw h
  --> cr : ∀ (i : Fin 30), Rapid (cross w ψ i)
  have fl := fill (by fun_prop) (by fun_prop) h p n1 hf H
  --> fl : 0 ≤ (∫ (x : Config 30), ∑ i, oneN (fun y => w y + κ) (fun y => u y + I * (w y - κ) - (w y + κ) * Vn y) ψ i x) + 2 * ∑ j ∈ range m, ∫ (y : Space), f j y ^ 2
  have oi := integrable_finsetSum univ fun i _ => oneN_i (a := fun y => w y + κ) (U := fun y => u y + I * (w y - κ) - (w y + κ) * Vn y) (by fun_prop) (by fun_prop) h i
  --> oi : Integrable (fun a => ∑ i, oneN (fun y => w y + κ) (fun y => u y + I * (w y - κ) - (w y + κ) * Vn y) ψ i a) volume
  have rm := sum_le_sum (s := univ) fun i _ => removal h p i (b := fun y => w y - κ) (by fun_prop) fun y => by linarith [wk y]
  --> rm : ∑ i, ∫ (x : Config 30), (w (x i) - κ) * (En 29 * ψ x ^ 2) ≤ ∑ i, ∫ (x : Config 30), (w (x i) - κ) * (dens ψ x - gradSqOf i ψ x / 2 + Vn (x i) * ψ x ^ 2 - (∑ j, 1 / ‖x i - x j‖) * ψ x ^ 2)
  rw [← integral_finsetSum _ (by intros; fun_prop), ← integral_finsetSum _ (by intros; fun_prop)] at rm
  --> rm : ∫ (a : Config 30), ∑ i, (w (a i) - κ) * (En 29 * ψ a ^ 2) ≤ ∫ (a : Config 30), ∑ i, (w (a i) - κ) * (dens ψ a - gradSqOf i ψ a / 2 + Vn (a i) * ψ a ^ 2 - (∑ j, 1 / ‖a i - a j‖) * ψ a ^ 2)
  rw [c1] at el
  --> el : 0 ≤ ∫ (x : Config 30), … - t * (… + (∑ i, cross w ψ i x) / 2)
  have comb {A B C D : Config 30 → ℝ} {r s : ℝ} (a : Integrable A) (b : Integrable B) (c : Integrable C) (d : Integrable D)
      (h1 : 0 ≤ ∫ x, A x) (h2 : ∫ x, B x ≤ ∫ x, C x) (q : ∀ᵐ x, A x + t * (C x - B x + D x) ≤ r * dens ψ x + s * ψ x ^ 2) : t * ∫ x, D x ≤ r * (∫ x, dens ψ x) + s := by
    have := integral_mono_ae (by fun_prop) (by fun_prop) q
    --> this : ∫ (x : Config 30), A x + t * (C x - B x + D x) ≤ ∫ (x : Config 30), r * dens ψ x + s * ψ x ^ 2
    simp (disch := fun_prop) only [integral_add, integral_sub, integral_const_mul, n1] at this
    --> this : (∫ (a : Config 30), A a) + t * (((∫ (a : Config 30), C a) - ∫ (a : Config 30), B a) + ∫ (a : Config 30), D a) ≤ (r * ∫ (a : Config 30), dens ψ a) + s * 1
    nlinarith
  have := comb (r := 1 + 2 * κ * t) (s := 23 * B * t ^ 2 - En 30 - t * (Z + 2 * κ * nuclearRepulsion nuclei)) (by fun_prop) (by fun_prop) (by fun_prop) oi el rm (by
    filter_upwards [ae_distinct] with x hx
    --> x : Config 30;  hx : ∀ (i j : Fin 30), i ≠ j → x i ≠ x j  ⊢ (long)
    have q := sum_le_sum (s := univ) fun i _ => (show
      (w (x i) - κ) * (dens ψ x - gradSqOf i ψ x / 2 + Vn (x i) * ψ x ^ 2 - (∑ j, 1 / ‖x i - x j‖) * ψ x ^ 2) - (w (x i) - κ) * (En 29 * ψ x ^ 2)
      + oneN (fun y => w y + κ) (fun y => u y + I * (w y - κ) - (w y + κ) * Vn y) ψ i x ≤
      (w (x i) - κ) * (dens ψ x - En 30 * ψ x ^ 2) + cross w ψ i x * (1/2) + gradSqOf i ψ x * κ + (u (x i) - w (x i) * (∑ j, 1 / ‖x i - x j‖) + (∑ j, 1 / ‖x i - x j‖) * κ - Vn (x i) * (2 * κ)) * ψ x ^ 2 by
        simp only [oneN, c2]
        --> ⊢ … + ((w (x i) + κ) * gradSqOf i ψ x / 2 + cross w ψ i x / 2 + (u (x i) + I * (w (x i) - κ) - (w (x i) + κ) * Vn (x i)) * ψ x ^ 2) ≤ …
        linarith [mul_le_mul_of_nonneg_left hI (mul_nonneg (sub_nonneg.2 (wk (x i))) (sq_nonneg (ψ x)))])
    have e : dens ψ x = _ := dens.eq_1 ψ x
    --> e : dens ψ x = (∑ i, gradSqOf i ψ x) / 2 + pot x * ψ x ^ 2  ⊢ (long)
    rw [pot] at e
    --> e : dens ψ x = (∑ i, gradSqOf i ψ x) / 2 + ((∑ i, ∑ j, 1 / ‖x i - x j‖) / 2 - ∑ i, Vn (x i) + nuclearRepulsion nuclei) * ψ x ^ 2
    --> ⊢ (long)
    simp only [sum_add_distrib, sum_sub_distrib, ← sum_mul] at q ⊢
    linear_combination t * q + t * ψ x ^ 2 * pair x hx - 2 * κ * t * e)
  --> this : t * ∫ (x : Config 30), ∑ i, oneN (fun y => w y + κ) (fun y => u y + I * (w y - κ) - (w y + κ) * Vn y) ψ i x ≤ ((1 + 2 * κ * t) * ∫ (x : Config 30), dens ψ x) + (23 * B * t ^ 2 - En 30 - t * (Z + 2 * κ * nuclearRepulsion nuclei))
  rw [en_eq, ← le_sub_iff_add_le', div_le_iff₀ (by positivity)]
  --> ⊢ t * d / 2 ≤ ((∫ (x : Config 30), dens ψ x) - En 30) * (1 + 2 * κ * t)
  linear_combination this + t * fl + t / 2 * t2.le - t * hd + 2 * κ * t * hI + 2 * κ * t * hE
end W
end
end

-- Module HVZ
section
noncomputable section
namespace W
open QM Finset Function Numerics

lemma far_fn (R : ℝ) {ε : ℝ} (e : 0 < ε) : ∃ φ : Space → ℝ, Test φ ∧ 0 < ∫ y, φ y ^ 2 ∧ ∫ y, gradSq φ y ≤ ε * ∫ y, φ y ^ 2 ∧ ∀ y, ‖y‖ < R → φ y = 0 := …  -- left out, as it's proved elsewhere

lemma pd_loc {N} {f : Config N → ℝ} {s : Set (Config N)} (o : IsOpen s) (h : ∀ x ∈ s, f x = 0) {x} (hx : x ∈ s) (v) : pd v f x = 0 := by
  have : f =ᶠ[nhds x] fun _ => 0 := Filter.eventually_of_mem (o.mem_nhds hx) h
  --> this : f =ᶠ[nhds x] fun x => 0
  simp [pd, this.fderiv_eq]

lemma glue {N} (l : Fin N) {Θ : Config N → ℝ} (T : Trial Θ) {R : ℝ} (h1 : ∀ x, ‖x l‖ < R + 1 → Θ x = 0) (h2 : ∀ j ≠ l, ∀ x, R < ‖x j‖ → Θ x = 0)
    (P : ∀ i j, i ≠ l → j ≠ l → i ≠ j → (i.val < 15 ↔ j.val < 15) → ∀ x, Θ (x ∘ Equiv.swap i j) = - Θ x) : En N * ∫ x, Θ x ^ 2 ≤ ∫ x, dens Θ x := by
  have sg (σ : Equiv.Perm (Fin N)) (a : σ l = l) (b : ∀ i, (σ i).val < 15 ↔ i.val < 15) (x) : Θ (x ∘ σ) = (σ.sign : ℤ) * Θ x := by
    induction' n : σ.support.card using Nat.strong_induction_on with m ih generalizing σ x
    --> m : ℕ
    --> ih : ∀ m_1 < m, ∀ (σ : Equiv.Perm (Fin N)), σ l = l → (∀ (i : Fin N), ↑(σ i) < 15 ↔ ↑i < 15) → ∀ (x : Fin N → Space), #σ.support = m_1 → Θ (x ∘ ⇑σ) = ↑↑(Equiv.Perm.sign σ) * Θ x
    --> n : #σ.support = m
    by_cases! h : ∀ i, σ i = i
    --> h : ∀ (i : Fin N), σ i = i
    · simp [show σ = 1 from Equiv.ext h]
    --> h : ∃ i, σ i ≠ i
    obtain ⟨i, hi⟩ := h
    --> i : Fin N;  hi : σ i ≠ i
    have il : i ≠ l := by grind
    have sl : σ i ≠ l := a ▸ σ.injective.ne il
    have := ih _ (n ▸ Equiv.Perm.card_support_swap_mul hi) (Equiv.swap i (σ i) * σ) (by simp [a, Equiv.swap_apply_def, il.symm, sl.symm])
      (fun j => by have := b j; have := b i; simp only [Equiv.Perm.mul_apply, Equiv.swap_apply_def]; grind) (x ∘ Equiv.swap i (σ i)) rfl
    --> this : Θ ((x ∘ ⇑(Equiv.swap i (σ i))) ∘ ⇑(Equiv.swap i (σ i) * σ)) = ↑↑(Equiv.Perm.sign (Equiv.swap i (σ i) * σ)) * Θ (x ∘ ⇑(Equiv.swap i (σ i)))
    rw [P _ _ il sl hi.symm (b i).symm] at this
    --> this : Θ ((x ∘ ⇑(Equiv.swap i (σ i))) ∘ ⇑(Equiv.swap i (σ i) * σ)) = ↑↑(Equiv.Perm.sign (Equiv.swap i (σ i) * σ)) * -Θ x
    simpa [comp_def, hi.symm] using this
  have q := ((regular_molecule N 15 nuclei).le_groundEnergy_iff.1 le_rfl).admits (by fun_prop) ((smoothable_pauli 15).admits (trial_antisym 15 T) (pauli_antisym 15 Θ))
  --> q : (molecule N 15 nuclei).groundEnergy * ∫ (x : Config N), antisym 15 Θ x ^ 2 ≤ (molecule N 15 nuclei).energy (antisym 15 Θ)
  simp only [pow_two] at q
  --> q : (molecule N 15 nuclei).groundEnergy * ∫ (x : Config N), antisym 15 Θ x * antisym 15 Θ x ≤ …
  rw [← form_self, form_antisym (by fun_prop) (fun _ _ => rfl) (fun _ _ => molecule_potential_comp _ _ _) T T, integral_antisym T.memLp T.memLp] at q
  --> q : (molecule N 15 nuclei).groundEnergy * (↑(qm_perms N 15) * ∑ p ∈ range (qm_perms N 15), qm_perm_sign N 15 p * ∫ (x : Config N), Θ x * Θ (x ∘ ⇑(Equiv.symm (spinPerm N 15 p)))) ≤ ↑(qm_perms N 15) * ∑ p ∈ range (qm_perms N 15), qm_perm_sign N 15 p * form (molecule N 15 nuclei) Θ fun x => Θ (x ∘ ⇑(Equiv.symm (spinPerm N 15 p)))
  have k p : qm_perm_sign N 15 p * (∫ x, Θ x * Θ (x ∘ (spinPerm N 15 p).symm)) = (if spinPerm N 15 p l = l then 1 else 0) * (∫ x, Θ x ^ 2) ∧
      qm_perm_sign N 15 p * form (molecule N 15 nuclei) Θ (fun x => Θ (x ∘ (spinPerm N 15 p).symm)) = (if spinPerm N 15 p l = l then 1 else 0) * ∫ x, dens Θ x := by
    obtain ⟨a, -, b, -⟩ := Antisymmetry.perm_spec (N := N) 15 le_rfl p
    --> a : Antisymmetry.Keeps 15 N (Antisymmetry.perm N 15 N p)
    --> b : qm_perm_sign N 15 p = ↑↑(Equiv.Perm.sign (Antisymmetry.perm N 15 N p))
    unfold spinPerm
    --> ⊢ qm_perm_sign N 15 p * ∫ (x : Config N), Θ x * Θ (x ∘ ⇑(Equiv.symm (Antisymmetry.perm N 15 N p))) = (if (Antisymmetry.perm N 15 N p) l = l then 1 else 0) * ∫ (x : Config N), Θ x ^ 2 ∧ (qm_perm_sign N 15 p * form (molecule N 15 nuclei) Θ fun x => Θ (x ∘ ⇑(Equiv.symm (Antisymmetry.perm N 15 N p)))) = (if (Antisymmetry.perm N 15 N p) l = l then 1 else 0) * ∫ (x : Config N), dens Θ x
    generalize Antisymmetry.perm N 15 N p = σ at *
    --> σ : Equiv.Perm (Fin N);  a : Antisymmetry.Keeps 15 N σ
    --> b : qm_perm_sign N 15 p = ↑↑(Equiv.Perm.sign σ)
    --> ⊢ qm_perm_sign N 15 p * ∫ (x : Config N), Θ x * Θ (x ∘ ⇑(Equiv.symm σ)) = (if σ l = l then 1 else 0) * ∫ (x : Config N), Θ x ^ 2 ∧ (qm_perm_sign N 15 p * form (molecule N 15 nuclei) Θ fun x => Θ (x ∘ ⇑(Equiv.symm σ))) = (if σ l = l then 1 else 0) * ∫ (x : Config N), dens Θ x
    split_ifs with h
    --> h : σ l = l  ⊢ … = 1 * ∫ (x : Config N), Θ x ^ 2 ∧ … = 1 * ∫ (x : Config N), dens Θ x
    · have := sg σ.symm (by simp [Equiv.symm_apply_eq, h]) fun i => by simpa using (a (σ.symm i)).1.symm
      --> this : ∀ (x : Fin N → Space), Θ (x ∘ ⇑(Equiv.symm σ)) = ↑↑(Equiv.Perm.sign (Equiv.symm σ)) * Θ x
      simp only [this, Equiv.Perm.sign_symm, ← b]
      --> ⊢ qm_perm_sign N 15 p * ∫ (x : Config N), Θ x * (qm_perm_sign N 15 p * Θ x) = 1 * ∫ (x : Config N), Θ x ^ 2 ∧ (qm_perm_sign N 15 p * form (molecule N 15 nuclei) Θ fun x => qm_perm_sign N 15 p * Θ x) = 1 * ∫ (x : Config N), dens Θ x
      rw [form_comm, form_const_mul, form_self, en_eq]
      --> ⊢ … ∧ qm_perm_sign N 15 p * (qm_perm_sign N 15 p * ∫ (x : Config N), dens Θ x) = 1 * ∫ (x : Config N), dens Θ x
      simp only [mul_left_comm (Θ _), integral_const_mul, Antisymmetry.sign_mul_sign, one_mul, pow_two, and_self]
    --> h : ¬σ l = l  ⊢ … = 0 * ∫ (x : Config N), Θ x ^ 2 ∧ … = 0 * ∫ (x : Config N), dens Θ x
    · have z (x : Config N) : (Θ x = 0 ∧ ∀ v, pd v Θ x = 0) ∨ (Θ (x ∘ σ.symm) = 0 ∧ ∀ v, pd v (fun x => Θ (x ∘ σ.symm)) x = 0) := by
        by_cases c : ‖x l‖ < R + 1
        --> c : ‖x l‖ < R + 1
        · exact .inl ⟨h1 x c, pd_loc (s := {x | ‖x l‖ < R + 1}) (isOpen_lt (by fun_prop) (by fun_prop)) h1 c⟩
        --> c : ¬‖x l‖ < R + 1
        · have c : R < ‖x l‖ := by linarith
          have u (x : Config N) (c : R < ‖x l‖) := h2 _ h (x ∘ σ.symm) (by simpa)
          --> u : ∀ (x : Config N), R < ‖x l‖ → Θ (x ∘ ⇑(Equiv.symm σ)) = 0
          exact .inr ⟨u x c, pd_loc (s := {x | R < ‖x l‖}) (isOpen_lt (by fun_prop) (by fun_prop)) u c⟩
      simp only [zero_mul]
      --> ⊢ qm_perm_sign N 15 p * ∫ (x : Config N), Θ x * Θ (x ∘ ⇑(Equiv.symm σ)) = 0 ∧ (qm_perm_sign N 15 p * form (molecule N 15 nuclei) Θ fun x => Θ (x ∘ ⇑(Equiv.symm σ))) = 0
      constructor <;> refine mul_eq_zero_of_right _ (integral_eq_zero_of_ae (.of_forall fun x => ?_)) <;> rcases z x with ⟨a, b⟩ | ⟨a, b⟩ <;> simp [a, b]
  simp only [k, ← sum_mul] at q
  --> q : (molecule N 15 nuclei).groundEnergy * (↑(qm_perms N 15) * ((∑ i ∈ range (qm_perms N 15), if (spinPerm N 15 i) l = l then 1 else 0) * ∫ (x : Config N), Θ x ^ 2)) ≤ ↑(qm_perms N 15) * ((∑ i ∈ range (qm_perms N 15), if (spinPerm N 15 i) l = l then 1 else 0) * ∫ (x : Config N), dens Θ x)
  obtain ⟨p, a, b⟩ := Antisymmetry.perm_surjective (N := N) (up := 15) le_rfl (σ := 1) (by intro i; /-> i : Fin N  ⊢ (↑(1 i) < 15 ↔ ↑i < 15) ∧ (N ≤ ↑i → 1 i = i) -/ simp)
  --> p : ℕ;  a : p < qm_perms N 15;  b : Antisymmetry.perm N 15 N p = 1
  have c : (0:ℝ) < ∑ p ∈ range (qm_perms N 15), if spinPerm N 15 p l = l then 1 else 0 := sum_pos' (by intros; positivity) ⟨p, by simpa, by simp [spinPerm, b]⟩
  have d : (0:ℝ) < qm_perms N 15 := by exact_mod_cast Nat.zero_lt_of_lt a
  refine le_of_mul_le_mul_left ?_ (mul_pos c d)
  --> ⊢ (∑ p ∈ range (qm_perms N 15), if (spinPerm N 15 p) l = l then 1 else 0) * ↑(qm_perms N 15) * (En N * ∫ (x : Config N), Θ x ^ 2) ≤ (∑ p ∈ range (qm_perms N 15), if (spinPerm N 15 p) l = l then 1 else 0) * ↑(qm_perms N 15) * ∫ (x : Config N), dens Θ x
  unfold En; /-> ⊢ … * ((molecule N 15 nuclei).groundEnergy * ∫ (x : Config N), Θ x ^ 2) ≤ … -/ linarith

lemma hvz (n : ℕ) : En (n + 1) ≤ En n := by
  refine (regular_molecule n 15 nuclei).le_groundEnergy_iff_states.2 fun ψ ⟨s, c, p, n1⟩ => le_of_forall_pos_le_add fun ε e => ?_
  --> ψ : (Fin n → Space) → ℝ;  x✝ : (molecule n 15 nuclei).IsState ψ;  s : ContDiff ℝ (↑⊤) ψ
  --> c : HasCompactSupport ψ;  p : (molecule n 15 nuclei).Allowed ψ
  --> n1 : ∫ (x : Fin n → Space), ψ x ^ 2 = 1;  ε : ℝ;  e : 0 < ε
  --> ⊢ En (n + 1) ≤ (molecule n 15 nuclei).energy ψ + ε
  have h : Test ψ := ⟨s, c⟩
  obtain ⟨R, -, hR⟩ := c.exists_pos_le_norm
  --> R : ℝ;  hR : ∀ (x : Fin n → Space), R ≤ ‖x‖ → ψ x = 0
  have z (x : Config n) j (a : R < ‖x j‖) : ψ x = 0 := hR x (a.le.trans (norm_le_pi_norm x j))
  have D : 0 ≤ 2 * n / ε := by positivity
  obtain ⟨φ, T, pos, kin, far⟩ := far_fn (R + (2 * n / ε + 1)) e
  --> φ : Space → ℝ;  T : Test φ;  pos : 0 < ∫ (y : Space), φ y ^ 2
  --> kin : ∫ (y : Space), gradSq φ y ≤ ε * ∫ (y : Space), φ y ^ 2
  --> far : ∀ (y : Space), ‖y‖ < R + (2 * ↑n / ε + 1) → φ y = 0
  let Θ (x : Config (n + 1)) := ψ (fun a => x a.castSucc) * φ (x (.last n))
  have TT : Test Θ := by
    have := T.smooth
    --> this : ContDiff ℝ (↑⊤) φ
    refine ⟨by fun_prop, ?_⟩
    --> ⊢ HasCompactSupport Θ
    obtain ⟨Q, -, hQ⟩ := T.compact.exists_pos_le_norm
    --> Q : ℝ;  hQ : ∀ (x : Space), Q ≤ ‖x‖ → φ x = 0
    refine .intro (isCompact_closedBall 0 (max R Q)) fun x hx => ?_
    --> x : Config (n + 1);  hx : x ∉ Metric.closedBall 0 (max R Q)  ⊢ Θ x = 0
    contrapose! hx
    --> hx : Θ x ≠ 0  ⊢ x ∈ Metric.closedBall 0 (max R Q)
    rw [mem_closedBall_zero_iff, pi_norm_le_iff_of_nonempty]
    --> ⊢ ∀ (b : Fin (n + 1)), ‖x b‖ ≤ max R Q
    refine Fin.lastCases (le_max_of_le_right ?_) (fun i => le_max_of_le_left ?_) <;> contrapose! hx
    --> hx : Q < ‖x (Fin.last n)‖  ⊢ Θ x = 0
    · simp [Θ, hQ _ hx.le]
    --> i : Fin n;  hx : R < ‖x i.castSucc‖  ⊢ Θ x = 0
    · simp [Θ, z (fun a => x a.castSucc) i hx]
  have g := glue (.last n) TT.trial (R := R) (fun x a => by simp [Θ, far (x (.last n)) (by linarith)])
    (fun j a x b => by obtain ⟨j, rfl⟩ := Fin.exists_castSucc_eq.2 a; /-> x : Config (n + 1);  j : Fin n;  a : j.castSucc ≠ Fin.last n;  b : R < ‖x j.castSucc‖  ⊢ Θ x = 0 -/ simp [Θ, z (fun a => x a.castSucc) j b])
    (fun i j a b c d x => by
      --> i j : Fin (n + 1);  a : i ≠ Fin.last n;  b : j ≠ Fin.last n;  c : i ≠ j;  d : ↑i < 15 ↔ ↑j < 15
      --> x : Fin (n + 1) → Space  ⊢ Θ (x ∘ ⇑(Equiv.swap i j)) = -Θ x
      obtain ⟨i, rfl⟩ := Fin.exists_castSucc_eq.2 a
      --> i : Fin n;  a : i.castSucc ≠ Fin.last n;  c : i.castSucc ≠ j;  d : ↑i.castSucc < 15 ↔ ↑j < 15
      --> ⊢ Θ (x ∘ ⇑(Equiv.swap i.castSucc j)) = -Θ x
      obtain ⟨j, rfl⟩ := Fin.exists_castSucc_eq.2 b
      --> j : Fin n;  b : j.castSucc ≠ Fin.last n;  c : i.castSucc ≠ j.castSucc
      --> d : ↑i.castSucc < 15 ↔ ↑j.castSucc < 15  ⊢ Θ (x ∘ ⇑(Equiv.swap i.castSucc j.castSucc)) = -Θ x
      have := p i j (by simpa using c) d fun a => x a.castSucc
      --> this : ψ ((fun a => x a.castSucc) ∘ ⇑(Equiv.swap i j)) = -ψ fun a => x a.castSucc
      simp only [Θ, comp_def, Equiv.swap_apply_of_ne_of_ne a.symm b.symm, (Fin.castSucc_injective n).swap_apply] at this ⊢
      --> this : (ψ fun x_1 => x ((Equiv.swap i j) x_1).castSucc) = -ψ fun a => x a.castSucc
      --> ⊢ (ψ fun a => x ((Equiv.swap i j) a).castSucc) * φ (x (Fin.last n)) = -((ψ fun a => x a.castSucc) * φ (x (Fin.last n)))
      rw [this]; /-> ⊢ (-ψ fun a => x a.castSucc) * φ (x (Fin.last n)) = -((ψ fun a => x a.castSucc) * φ (x (Fin.last n))) -/ ring)
  --> g : En (n + 1) * ∫ (x : Config (n + 1)), Θ x ^ 2 ≤ ∫ (x : Config (n + 1)), dens Θ x
  have pr {A : Config n → ℝ} {B : Space → ℝ} (a : Integrable A) (b : Integrable B) : Integrable (fun x : Config (n+1) => B (x (.last n)) * A (fun a => x a.castSucc)) ∧
      ∫ x : Config (n+1), B (x (.last n)) * A (fun a => x a.castSucc) = (∫ y, B y) * ∫ x, A x := by
    have m := volume_preserving_piFinSuccAbove (fun _ => Space) (Fin.last n)
    --> m : MeasurePreserving (⇑(MeasurableEquiv.piFinSuccAbove (fun x => Space) (Fin.last n))) volume volume
    have i : Integrable (fun x : Config (n+1) => B (x (.last n)) * A (fun a => x a.castSucc)) := by
      simpa [comp_def, Fin.init_def] using m.integrable_comp_of_integrable (b.mul_prod a)
    exact ⟨i, by rw [integral_insertNth i (.last n)]; /-> ⊢ (∫ (z : Config n) (y : Space), B ((Fin.last n).insertNth y z (Fin.last n)) * A fun a => (Fin.last n).insertNth y z a.castSucc) = … -/ simp [integral_mul_const, integral_const_mul]⟩
  have a := pr (dens_d h).integrable (T.rapid.pow 2).integrable
  --> a : Integrable (fun x => φ (x (Fin.last n)) ^ 2 * dens ψ fun a => x a.castSucc) volume ∧ (∫ (x : Config (n + 1)), φ (x (Fin.last n)) ^ 2 * dens ψ fun a => x a.castSucc) = (∫ (y : Space), φ y ^ 2) * ∫ (x : Config n), dens ψ x
  have b := pr (h.rapid.pow 2).integrable (B := fun y => gradSq φ y / 2 + ε / 2 * φ y ^ 2) (by fun_prop)
  --> b : Integrable (fun x => (gradSq φ (x (Fin.last n)) / 2 + ε / 2 * φ (x (Fin.last n)) ^ 2) * (ψ fun a => x a.castSucc) ^ 2) volume ∧ ∫ (x : Config (n + 1)), (gradSq φ (x (Fin.last n)) / 2 + ε / 2 * φ (x (Fin.last n)) ^ 2) * (ψ fun a => x a.castSucc) ^ 2 = (∫ (y : Space), gradSq φ y / 2 + ε / 2 * φ y ^ 2) * ∫ (x : Config n), ψ x ^ 2
  have c : ∫ x, Θ x ^ 2 = ∫ y, φ y ^ 2 := by
    simpa [n1, Θ, mul_pow, mul_comm] using (pr (h.rapid.pow 2).integrable (T.rapid.pow 2).integrable).2
  have := integral_mono (dens_d TT).integrable (a.1.add b.1) fun x => by
    --> x : Config (n + 1)
    --> ⊢ dens Θ x ≤ ((fun x => φ (x (Fin.last n)) ^ 2 * dens ψ fun a => x a.castSucc) + fun x => (gradSq φ (x (Fin.last n)) / 2 + ε / 2 * φ (x (Fin.last n)) ^ 2) * (ψ fun a => x a.castSucc) ^ 2) x
    have d v : pd v Θ x = pd (fun a => v a.castSucc) ψ (fun a => x a.castSucc) * φ (x (.last n)) + ψ (fun a => x a.castSucc) * pd (v (.last n)) φ (x (.last n)) := by
      have := ((h.differentiable _).hasFDerivAt.comp x (Slice.several _ (Fin.castSucc_injective n)).get.hasFDerivAt).mul ((T.differentiable _).hasFDerivAt.comp x (Slice.one (Fin.last n)).get.hasFDerivAt)
      --> this : HasFDerivAt (ψ ∘ ⇑(Slice.several Fin.castSucc ⋯).get * φ ∘ ⇑(Slice.one (Fin.last n)).get) ((ψ ∘ ⇑(Slice.several Fin.castSucc ⋯).get) x • fderiv ℝ φ ((Slice.one (Fin.last n)).get x) ∘SL (Slice.one (Fin.last n)).get + (φ ∘ ⇑(Slice.one (Fin.last n)).get) x • fderiv ℝ ψ ((Slice.several Fin.castSucc ⋯).get x) ∘SL (Slice.several Fin.castSucc ⋯).get) x
      rw [pd, HasFDerivAt.fderiv (f := Θ) this]; simp [pd]; /-> ⊢ ((ψ fun a => x a.castSucc) * (fderiv ℝ φ (x (Fin.last n))) (v (Fin.last n)) + φ (x (Fin.last n)) * (fderiv ℝ ψ fun a => x a.castSucc) fun a => v a.castSucc) = ((fderiv ℝ ψ fun a => x a.castSucc) fun a => v a.castSucc) * φ (x (Fin.last n)) + (ψ fun a => x a.castSucc) * (fderiv ℝ φ (x (Fin.last n))) (v (Fin.last n)) -/ ring
    have u1 (i : Fin n) k : (fun a : Fin n => unitOf i.castSucc k a.castSucc) = unitOf i k := by funext a; /-> a : Fin n  ⊢ unitOf i.castSucc k a.castSucc = unitOf i k a -/ simp [unitOf, Pi.single_apply]
    have u2 k : (fun a : Fin n => unitOf (Fin.last n) k a.castSucc) = 0 := by funext a; /-> a : Fin n  ⊢ unitOf (Fin.last n) k a.castSucc = 0 a -/ simp [unitOf]
    have k : ∑ i, gradSqOf i Θ x = (∑ i, gradSqOf i ψ (fun a => x a.castSucc)) * φ (x (.last n)) ^ 2 + ψ (fun a => x a.castSucc) ^ 2 * gradSq φ (x (.last n)) := by
      rw [Fin.sum_univ_castSucc]; simp only [gradSqOf, gradSq, d, u1, u2]
      simp [unitOf, pd, mul_pow, sum_mul, mul_sum]
    have r : (∑ j, 1 / ‖x (.last n) - x j‖) * Θ x ^ 2 ≤ ε / 2 * Θ x ^ 2 := by
      by_cases o : Θ x = 0
      --> o : Θ x = 0
      · simp [o]
      --> o : ¬Θ x = 0
      gcongr ?_ * _
      --> ⊢ ∑ j, 1 / ‖x (Fin.last n) - x j‖ ≤ ε / 2
      obtain ⟨o1, o2⟩ := mul_ne_zero_iff.1 o
      --> o1 : (ψ fun a => x a.castSucc) ≠ 0;  o2 : φ (x (Fin.last n)) ≠ 0
      have := sum_le_sum (s := univ) fun (j : Fin n) _ => one_div_le_one_div_of_le (a := 2 * n / ε + 1) (b := ‖x (.last n) - x j.castSucc‖) (by positivity) (by
        --> j : Fin n;  x✝ : j ∈ univ  ⊢ 2 * ↑n / ε + 1 ≤ ‖x (Fin.last n) - x j.castSucc‖
        linarith [not_lt.1 (mt (z _ j) o1), not_lt.1 (mt (far _) o2), norm_sub_norm_le (x (.last n)) (x j.castSucc)])
      --> this : ∑ i, 1 / ‖x (Fin.last n) - x i.castSucc‖ ≤ ∑ i, 1 / (2 * ↑n / ε + 1)
      rw [Fin.sum_univ_castSucc, sub_self, norm_zero, div_zero, add_zero]
      --> ⊢ ∑ i, 1 / ‖x (Fin.last n) - x i.castSucc‖ ≤ ε / 2
      refine this.trans ?_
      --> ⊢ ∑ i, 1 / (2 * ↑n / ε + 1) ≤ ε / 2
      simp; field_simp; /-> ⊢ ↑n * 2 ≤ ↑n * 2 + ε -/ linarith
    simp only [Pi.add_apply, dens, k, pot_split Fin.castSucc (.last n) (fun f => by rw [Fin.sum_univ_castSucc, add_comm]) x]
    --> ⊢ ((∑ i, gradSqOf i ψ fun a => x a.castSucc) * φ (x (Fin.last n)) ^ 2 + (ψ fun a => x a.castSucc) ^ 2 * gradSq φ (x (Fin.last n))) / 2 + ((pot fun a => x a.castSucc) - Vn (x (Fin.last n)) + ∑ j, 1 / ‖x (Fin.last n) - x j‖) * Θ x ^ 2 ≤ φ (x (Fin.last n)) ^ 2 * ((∑ i, gradSqOf i ψ fun a => x a.castSucc) / 2 + (pot fun a => x a.castSucc) * (ψ fun a => x a.castSucc) ^ 2) + …
    have v := mul_nonneg (Vn_nn (x (.last n))) (sq_nonneg (Θ x))
    --> v : 0 ≤ Vn (x (Fin.last n)) * Θ x ^ 2
    simp only [Θ] at r v ⊢; /-> r : (∑ j, 1 / ‖x (Fin.last n) - x j‖) * ((ψ fun a => x a.castSucc) * φ (x (Fin.last n))) ^ 2 ≤ ε / 2 * ((ψ fun a => x a.castSucc) * φ (x (Fin.last n))) ^ 2;  v : 0 ≤ Vn (x (Fin.last n)) * ((ψ fun a => x a.castSucc) * φ (x (Fin.last n))) ^ 2  ⊢ … + … * ((ψ fun a => x a.castSucc) * φ (x (Fin.last n))) ^ 2 ≤ … -/ linarith
  --> this : ∫ (x : Config (n + 1)), dens Θ x ≤ ∫ (x : Config (n + 1)), ((fun x => φ (x (Fin.last n)) ^ 2 * dens ψ fun a => x a.castSucc) + fun x => (gradSq φ (x (Fin.last n)) / 2 + ε / 2 * φ (x (Fin.last n)) ^ 2) * (ψ fun a => x a.castSucc) ^ 2) x
  rw [integral_add' a.1 b.1, a.2, b.2, n1, integral_add (by fun_prop) (by fun_prop), integral_div, integral_const_mul] at this
  --> this : ∫ (x : Config (n + 1)), dens Θ x ≤ ((∫ (y : Space), φ y ^ 2) * ∫ (x : Config n), dens ψ x) + ((∫ (a : Space), gradSq φ a) / 2 + ε / 2 * ∫ (a : Space), φ a ^ 2) * 1
  rw [c] at g; rw [en_eq]
  --> g : En (n + 1) * ∫ (y : Space), φ y ^ 2 ≤ ∫ (x : Config (n + 1)), dens Θ x
  --> ⊢ En (n + 1) ≤ (∫ (x : Config n), dens ψ x) + ε
  refine le_of_mul_le_mul_left ?_ pos
  --> ⊢ (∫ (y : Space), φ y ^ 2) * En (n + 1) ≤ (∫ (y : Space), φ y ^ 2) * ((∫ (x : Config n), dens ψ x) + ε)
  linarith
theorem lower : Claim 0 := sub_nonneg.2 (hvz 29)
end W
end
end

-- Module TM
section
noncomputable section
namespace W
open QM Finset Numerics Real

def gl (l : ℕ) (a x : ℝ) := x ^ l * exp (-a * x ^ 2)
lemma gD0 (l a x) : gD 0 l a x = x ^ l := by rw [gD]; /-> ⊢ (if 0 = 0 then x ^ l else (if l = 0 then 0 else ↑l * gD (0 - 1) (l - 1) a x) + a * gD (0 - 1) (l + 1) a x) = x ^ l -/ simp
lemma gDs (k l a x) : gD (k+1) l a x = l * gD k (l-1) a x + a * gD k (l+1) a x := by rw [gD]; /-> ⊢ (if k + 1 = 0 then x ^ l else (if l = 0 then 0 else ↑l * gD (k + 1 - 1) (l - 1) a x) + a * gD (k + 1 - 1) (l + 1) a x) = … -/ by_cases h : l = 0 <;> simp [h]
lemma gD_d (k l a x) : HasDerivAt (fun x => exp (-a*x^2) * gD k l (-2*a) x) (exp (-a*x^2) * gD (k+1) l (-2*a) x) x := by
  induction k generalizing l with
  | zero =>
    --> ⊢ HasDerivAt (fun x => rexp (-a * x ^ 2) * gD 0 l (-2 * a) x) (rexp (-a * x ^ 2) * gD (0 + 1) l (-2 * a) x) x
    simp only [gDs, gD0]
    --> ⊢ HasDerivAt (fun x => rexp (-a * x ^ 2) * x ^ l) (rexp (-a * x ^ 2) * (↑l * x ^ (l - 1) + -2 * a * x ^ (l + 1))) x
    exact (((hasDerivAt_pow 2 x).const_mul (-a)).exp.mul (hasDerivAt_pow l x)).congr_deriv (by push_cast; /-> ⊢ rexp (-a * x ^ 2) * (-a * (2 * x ^ 1)) * x ^ l + rexp (-a * x ^ 2) * (↑l * x ^ (l - 1)) = rexp (-a * x ^ 2) * … -/ ring)
  | succ k ih =>
    --> ih : ∀ (l : ℕ), HasDerivAt (fun x => rexp (-a * x ^ 2) * gD k l (-2 * a) x) (rexp (-a * x ^ 2) * gD (k + 1) l (-2 * a) x) x
    --> ⊢ HasDerivAt (fun x => rexp (-a * x ^ 2) * gD (k + 1) l (-2 * a) x) (rexp (-a * x ^ 2) * gD (k + 1 + 1) l (-2 * a) x) x
    refine ((((ih (l-1)).const_mul (l:ℝ)).add ((ih (l+1)).const_mul (-2*a))).congr_deriv (by rw [gDs (k+1)]; ring)).congr_of_eventuallyEq (.of_forall fun y => ?_)
    --> y : ℝ
    --> ⊢ … y = ((fun y => ↑l * (rexp (-a * y ^ 2) * gD k (l - 1) (-2 * a) y)) + fun y => -2 * a * (rexp (-a * y ^ 2) * gD k (l + 1) (-2 * a) y)) y
    simp only [gDs, Pi.add_apply]; /-> ⊢ rexp (-a * y ^ 2) * (↑l * gD k (l - 1) (-2 * a) y + -2 * a * gD k (l + 1) (-2 * a) y) = … + … -/ ring
lemma gD_b (k l) {a x M : ℝ} (ha : 0 ≤ a) (h : |x| ≤ M) : |gD k l (-2*a) x| ≤ gD k l (2*a) M := by
  induction k generalizing l with
  --> ⊢ |gD 0 l (-2 * a) x| ≤ gD 0 l (2 * a) M
  | zero => simp only [gD0, abs_pow]; /-> ⊢ |x| ^ l ≤ M ^ l -/ gcongr
  | succ k ih =>
    --> ih : ∀ (l : ℕ), |gD k l (-2 * a) x| ≤ gD k l (2 * a) M
    --> ⊢ |gD (k + 1) l (-2 * a) x| ≤ gD (k + 1) l (2 * a) M
    simp only [gDs]; refine (abs_add_le _ _).trans ?_
    --> ⊢ |↑l * gD k (l - 1) (-2 * a) x| + |-2 * a * gD k (l + 1) (-2 * a) x| ≤ ↑l * gD k (l - 1) (2 * a) M + 2 * a * gD k (l + 1) (2 * a) M
    simp only [abs_mul, abs_neg, abs_two, abs_of_nonneg ha, Nat.abs_cast]; /-> ⊢ ↑l * |gD k (l - 1) (-2 * a) x| + 2 * a * |gD k (l + 1) (-2 * a) x| ≤ … -/ gcongr <;> apply ih
lemma tay (D : ℕ → ℝ → ℝ) (n) {M s : ℝ} (hD : ∀ k x, HasDerivAt (D k) (D (k+1) x) x) (hM : ∀ x, |x| ≤ 1 → |D n x| ≤ M) (hs : |s| ≤ 1) :
    |D 0 s - ∑ k ∈ range n, D k 0 * s ^ k / k.factorial| ≤ M / n.factorial := by
  have A (e : ℝ) (he : |e| = 1) := taylor_le (n := n) (a := 0) (b := 1) (x := 1) (fun k t => e * (s ^ k * D k (s * t))) (fun k => if k = n then -M else e * (D k 0 * s ^ k))
    (fun k _ x _ => ((((hD k _).comp x ((hasDerivAt_id' x).const_mul s)).const_mul _).const_mul e).congr_deriv (by ring))
    (fun k h => by simp [h.ne, mul_comm]) (fun x hx => by
      --> e : ℝ;  he : |e| = 1;  x : ℝ;  hx : x ∈ Set.Icc 0 1
      --> ⊢ (if n = n then -M else e * (D n 0 * s ^ n)) ≤ e * (s ^ n * D n (s * x))
      rw [if_pos rfl]; apply neg_le_of_abs_le
      --> ⊢ |e * (s ^ n * D n (s * x))| ≤ M
      rw [abs_mul, he, one_mul, abs_mul, abs_pow]
      --> ⊢ |s| ^ n * |D n (s * x)| ≤ M
      exact (mul_le_of_le_one_left (abs_nonneg _) (pow_le_one₀ (abs_nonneg _) hs)).trans (hM _ (by rw [abs_mul, abs_of_nonneg hx.1]; exact mul_le_one₀ hs hx.1 hx.2))) (by simp)
  --> A : ∀ (e : ℝ), |e| = 1 → ∑ k ∈ range (n + 1), (if k = n then -M else e * (D k 0 * s ^ k)) * (1 - 0) ^ k / ↑k.factorial ≤ e * (s ^ 0 * D 0 (s * 1))
  have B (e : ℝ) (he : |e| = 1) : e * (∑ k ∈ range n, D k 0 * s ^ k / k.factorial) + - M / n.factorial ≤ e * D 0 s := by
    refine le_of_eq_of_le ?_ ((A e he).trans_eq (by simp))
    --> ⊢ … = ∑ k ∈ range (n + 1), (if k = n then -M else e * (D k 0 * s ^ k)) * (1 - 0) ^ k / ↑k.factorial
    rw [sum_range_succ, mul_sum]; congr 1
    --> ⊢ ∑ i ∈ range n, e * (D i 0 * s ^ i / ↑i.factorial) = ∑ x ∈ range n, (if x = n then -M else e * (D x 0 * s ^ x)) * (1 - 0) ^ x / ↑x.factorial
    · exact sum_congr rfl fun k h => by simp [(mem_range.1 h).ne, mul_div_assoc]
    --> ⊢ -M / ↑n.factorial = (if n = n then -M else e * (D n 0 * s ^ n)) * (1 - 0) ^ n / ↑n.factorial
    · simp
  simp only [neg_div] at B
  --> B : ∀ (e : ℝ), |e| = 1 → e * ∑ k ∈ range n, D k 0 * s ^ k / ↑k.factorial + -(M / ↑n.factorial) ≤ e * D 0 s
  rw [abs_le]; /-> ⊢ -(M / ↑n.factorial) ≤ … ∧ D 0 s - ∑ k ∈ range n, D k 0 * s ^ k / ↑k.factorial ≤ M / ↑n.factorial -/ constructor <;> linarith [B 1 (by simp), B (-1) (by simp)]
def T1 (s v : ℝ) (c : ℕ → ℝ) : Prop := |v - ∑ k ∈ range 5, c k * s ^ k| ≤ c 5
lemma atom_ok (l) {a h s : ℝ} (m) (ha : 0 ≤ a) (hh : 0 ≤ h) (hs : |s| ≤ 1) : T1 s (gl l a (m + h * s)) (atom l a m h) := by
  have A n : |gl l a (m + h * s) - ∑ k ∈ range n, gco l a m h k * s ^ k| ≤ grem l a m h n := by
    have := tay (fun k t => exp (-a*(m+h*t)^2) * gD k l (-2*a) (m+h*t) * h ^ k) n (M := exp (-a * (max (|m|-h) 0)^2) * gD n l (2*a) (|m|+h) * h ^ n)
      (fun k x => (((gD_d k l a _).comp x (((hasDerivAt_id' x).const_mul h).const_add m)).mul_const _).congr_deriv (by ring)) (fun x hx => by
        --> x : ℝ;  hx : |x| ≤ 1
        --> ⊢ |rexp (-a * (m + h * x) ^ 2) * gD n l (-2 * a) (m + h * x) * h ^ n| ≤ rexp (-a * max (|m| - h) 0 ^ 2) * gD n l (2 * a) (|m| + h) * h ^ n
        have b : |h * x| ≤ h := by rw [abs_mul, abs_of_nonneg hh]; /-> ⊢ h * |x| ≤ h -/ nlinarith
        rw [abs_mul, abs_mul, abs_exp, abs_pow, abs_of_nonneg hh]
        --> ⊢ rexp (-a * (m + h * x) ^ 2) * |gD n l (-2 * a) (m + h * x)| * h ^ n ≤ …
        have : (max (|m|-h) 0)^2 ≤ |m+h*x|^2 := by gcongr; /-> ⊢ max (|m| - h) 0 ≤ |m + h * x| -/ exact max_le (by grind) (abs_nonneg _)
        rw [sq_abs] at this
        --> this : max (|m| - h) 0 ^ 2 ≤ (m + h * x) ^ 2
        gcongr ?_ * ?_ * _
        --> ⊢ rexp (-a * (m + h * x) ^ 2) ≤ rexp (-a * max (|m| - h) 0 ^ 2)
        · exact exp_le_exp.2 (by nlinarith)
        --> ⊢ |gD n l (-2 * a) (m + h * x)| ≤ gD n l (2 * a) (|m| + h)
        · exact gD_b _ _ ha (by grind)) hs
    --> this : |rexp (-a * (m + h * s) ^ 2) * gD 0 l (-2 * a) (m + h * s) * h ^ 0 - ∑ k ∈ range n, rexp (-a * (m + h * 0) ^ 2) * gD k l (-2 * a) (m + h * 0) * h ^ k * s ^ k / ↑k.factorial| ≤ rexp (-a * max (|m| - h) 0 ^ 2) * gD n l (2 * a) (|m| + h) * h ^ n / ↑n.factorial
    refine le_of_eq_of_le ?_ (this.trans_eq (by simp [grem]))
    --> ⊢ … = |rexp (-a * (m + h * s) ^ 2) * gD 0 l (-2 * a) (m + h * s) * h ^ 0 - ∑ k ∈ range n, rexp (-a * (m + h * 0) ^ 2) * gD k l (-2 * a) (m + h * 0) * h ^ k * s ^ k / ↑k.factorial|
    congr 2
    --> ⊢ gl l a (m + h * s) = rexp (-a * (m + h * s) ^ 2) * gD 0 l (-2 * a) (m + h * s) * h ^ 0
    · simp [gl, gD0, mul_comm]
    --> ⊢ ∑ k ∈ range n, gco l a m h k * s ^ k = ∑ k ∈ range n, rexp (-a * (m + h * 0) ^ 2) * gD k l (-2 * a) (m + h * 0) * h ^ k * s ^ k / ↑k.factorial
    · refine sum_congr rfl fun k _ => ?_; simp [gco]; /-> k : ℕ;  x✝ : k ∈ range n  ⊢ rexp (-(a * m ^ 2)) * gD k l (-(2 * a)) m * h ^ k / ↑k.factorial * s ^ k = rexp (-(a * m ^ 2)) * gD k l (-(2 * a)) m * h ^ k * s ^ k / ↑k.factorial -/ ring
  unfold T1 atom
  --> ⊢ |gl l a (m + h * s) - ∑ k ∈ range 5, (if 2.3456789 < a * h * (h + |m| / 2) then if k < 5 then 0 else grem l a m h 0 else if k < 5 then gco l a m h k else |gco l a m h 5| + grem l a m h 6) * s ^ k| ≤ if 2.3456789 < a * h * (h + |m| / 2) then if 5 < 5 then 0 else grem l a m h 0 else if 5 < 5 then gco l a m h 5 else |gco l a m h 5| + grem l a m h 6
  split_ifs <;> try omega
  --> h✝¹ : 2.3456789 < a * h * (h + |m| / 2);  h✝ : ¬5 < 5
  --> ⊢ |gl l a (m + h * s) - ∑ x ∈ range 5, (if x < 5 then 0 else grem l a m h 0) * s ^ x| ≤ grem l a m h 0
  · simpa [sum_range_succ] using A 0
  --> h✝¹ : ¬2.3456789 < a * h * (h + |m| / 2);  h✝ : ¬5 < 5
  --> ⊢ |gl l a (m + h * s) - ∑ x ∈ range 5, (if x < 5 then gco l a m h x else |gco l a m h 5| + grem l a m h 6) * s ^ x| ≤ |gco l a m h 5| + grem l a m h 6
  · have b : |gco l a m h 5 * s ^ 5| ≤ |gco l a m h 5| := by
      rw [abs_mul, abs_pow]; /-> ⊢ |gco l a m h 5| * |s| ^ 5 ≤ |gco l a m h 5| -/ exact mul_le_of_le_one_right (abs_nonneg _) (pow_le_one₀ (abs_nonneg _) hs)
    refine le_of_eq_of_le (congrArg _ ?_) ((abs_add_le _ _).trans (add_le_add b (A 6)))
    --> ⊢ … = gco l a m h 5 * s ^ 5 + (gl l a (m + h * s) - ∑ k ∈ range 6, gco l a m h k * s ^ k)
    simp [sum_range_succ]; /-> ⊢ gl l a (m + h * s) - (gco l a m h 0 + gco l a m h 1 * s + gco l a m h 2 * s ^ 2 + gco l a m h 3 * s ^ 3 + gco l a m h 4 * s ^ 4) = gco l a m h 5 * s ^ 5 + (gl l a (m + h * s) - (gco l a m h 0 + gco l a m h 1 * s + gco l a m h 2 * s ^ 2 + gco l a m h 3 * s ^ 3 + gco l a m h 4 * s ^ 4 + gco l a m h 5 * s ^ 5)) -/ ring
def okA (l : ℕ) (a c : ℝ) : Prop := |c| ≤ 100 ∧ (a = 0 ∧ l = 0 ∨ 1/30000 ≤ a ∧ l ≤ 8)
lemma okA.nn {l a c} (h : okA l a c) : 0 ≤ a := by rcases h.2 with h | h <;> linarith [h.1]
lemma tiny {l a x} (ha : 1/30000 ≤ a) (hl : l ≤ 8) (hx : 60000 ≤ |x|) : |gl l a x| ≤ 1 / 10 ^ 40 := by
  have h1 : |x| ^ l ≤ 40320 * exp |x| := by
    have := pow_div_factorial_le_exp _ (abs_nonneg x) 8
    --> this : |x| ^ 8 / ↑(Nat.factorial 8) ≤ rexp |x|
    have b : |x| ^ l ≤ |x| ^ 8 := pow_le_pow_right₀ (by linarith) hl
    rw [show ((Nat.factorial 8 : ℕ) : ℝ) = 40320 by norm_num [Nat.factorial]] at this; /-> this : |x| ^ 8 / 40320 ≤ rexp |x| -/ linarith
  have h2 : exp |x| * exp (-a * x ^ 2) ≤ exp (-1) ^ 200 := by
    rw [← exp_add, ← exp_nat_mul, exp_le_exp, ← sq_abs]; push_cast; /-> ⊢ |x| + -a * |x| ^ 2 ≤ 200 * -1 -/ nlinarith [sq_nonneg |x|, mul_le_mul_of_nonneg_right ha (sq_nonneg |x|)]
  rw [gl, abs_mul, abs_pow, abs_exp]
  --> ⊢ |x| ^ l * rexp (-a * x ^ 2) ≤ 1 / 10 ^ 40
  grw [h1, mul_assoc, h2, exp_neg_one_lt_half]; /-> ⊢ 40320 * (1 / 2) ^ 200 ≤ 1 / 10 ^ 40 -/ norm_num
def Rep (x m h s : ℝ) : Prop := 0 ≤ h ∧ |s| ≤ 1 ∧ max (-65536) (min 65536 x) = m + h * s
lemma atomf_ok {l a c x m h s} (o : okA l a c) (r : Rep x m h s) : T1 s (gl l a (x - c)) (atomf l a (m - c) h) := by
  have A := atom_ok l (m - c) o.nn r.1 r.2.1
  --> A : T1 s (gl l a (m - c + h * s)) (atom l a (m - c) h)
  have B : |gl l a (x - c) - gl l a (m - c + h * s)| ≤ 2 / 10 ^ 40 := by
    obtain ⟨o1, ⟨rfl, rfl⟩ | ⟨p, q⟩⟩ := o
    --> o1 : |c| ≤ 100;  A : T1 s (gl 0 0 (m - c + h * s)) (atom 0 0 (m - c) h)
    --> ⊢ |gl 0 0 (x - c) - gl 0 0 (m - c + h * s)| ≤ 2 / 10 ^ 40
    · norm_num [gl]
    --> o1 : |c| ≤ 100;  p : 1 / 30000 ≤ a;  q : l ≤ 8
    have r := r.2.2
    --> r : max (-65536) (min 65536 x) = m + h * s
    by_cases e : |x| ≤ 65536
    --> e : |x| ≤ 65536
    · rw [show m - c + h * s = x - c by grind]; /-> ⊢ |gl l a (x - c) - gl l a (x - c)| ≤ 2 / 10 ^ 40 -/ norm_num
    --> e : ¬|x| ≤ 65536
    · grw [abs_sub, tiny p q (by grind), tiny p q (by grind)]; /-> ⊢ 1 / 10 ^ 40 + 1 / 10 ^ 40 ≤ 2 / 10 ^ 40 -/ norm_num
  simp only [T1, atomf, sum_range_succ, abs_le] at *; norm_num at *; constructor <;> linarith
lemma T1.sum {s n} {v c : ℕ → ℝ} {t : ℕ → ℕ → ℝ} (h : ∀ j < n, T1 s (v j) (t j)) :
    T1 s (∑ j ∈ range n, c j * v j) fun k => ∑ j ∈ range n, (if k < 5 then c j else |c j|) * t j k := by
  simp only [T1, sum_mul]; rw [sum_comm, ← sum_sub_distrib]
  --> ⊢ |∑ x ∈ range n, (c x * v x - ∑ x_1 ∈ range 5, (if x_1 < 5 then c x else |c x|) * t x x_1 * s ^ x_1)| ≤ ∑ j ∈ range n, (if 5 < 5 then c j else |c j|) * t j 5
  refine (abs_sum_le_sum_abs _ _).trans (sum_le_sum fun j hj => ?_)
  --> j : ℕ;  hj : j ∈ range n
  --> ⊢ |c j * v j - ∑ x ∈ range 5, (if x < 5 then c j else |c j|) * t j x * s ^ x| ≤ …
  refine le_of_eq_of_le ?_ (mul_le_mul_of_nonneg_left (h j (mem_range.1 hj)) (abs_nonneg (c j)))
  --> ⊢ … = (if 5 < 5 then c j else |c j|) * |v j - ∑ k ∈ range 5, t j k * s ^ k|
  rw [if_neg (lt_irrefl 5), ← abs_mul]; congr 1; simp [sum_range_succ]; /-> ⊢ c j * v j - (c j * t j 0 + c j * t j 1 * s + c j * t j 2 * s ^ 2 + c j * t j 3 * s ^ 3 + c j * t j 4 * s ^ 4) = c j * (v j - (t j 0 + t j 1 * s + t j 2 * s ^ 2 + t j 3 * s ^ 3 + t j 4 * s ^ 4)) -/ ring

def tl (c : ℕ → ℝ) (k : ℕ) : ℝ := c 5 + ∑ i ∈ range (5 - k), |c (k + i)|
lemma mp {c s : ℝ} (k : ℕ) (h : |s| ≤ 1) : |c * s ^ k| ≤ |c| := by
  rw [abs_mul, abs_pow]; /-> ⊢ |c| * |s| ^ k ≤ |c| -/ exact mul_le_of_le_one_right (abs_nonneg _) (pow_le_one₀ (abs_nonneg _) h)
/-- Graded bounds. -/
def Gr (v : ℝ) (h n t : ℕ → ℝ) (m : ℕ) : Prop := (∀ d, |h d| ≤ n d) ∧ ∀ k ≤ m, |v - ∑ d ∈ range k, h d| ≤ t k
lemma gr {v r} {h n : ℕ → ℝ} (a : ∀ d, |h d| ≤ n d) (b : |v - ∑ d ∈ range 5, h d| ≤ r) (k) (hk : k ≤ 5) : |v - ∑ d ∈ range k, h d| ≤ r + ∑ i ∈ range (5 - k), n (k + i) := by
  rw [show 5 = k + (5 - k) by omega, sum_range_add] at b
  --> b : |v - (∑ x ∈ range k, h x + ∑ x ∈ range (5 - k), h (k + x))| ≤ r
  have := (abs_sum_le_sum_abs _ (range (5-k))).trans (sum_le_sum fun i _ => a (k+i))
  --> this : |∑ i ∈ range (5 - k), h (k + i)| ≤ ∑ i ∈ range (5 - k), n (k + i)
  rw [abs_le] at *; /-> b : -r ≤ … ∧ v - (∑ x ∈ range k, h x + ∑ x ∈ range (5 - k), h (k + x)) ≤ r;  this : -∑ i ∈ range (5 - k), n (k + i) ≤ ∑ i ∈ range (5 - k), h (k + i) ∧ ∑ i ∈ range (5 - k), h (k + i) ≤ ∑ i ∈ range (5 - k), n (k + i)  ⊢ -(r + ∑ i ∈ range (5 - k), n (k + i)) ≤ v - ∑ d ∈ range k, h d ∧ v - ∑ d ∈ range k, h d ≤ r + ∑ i ∈ range (5 - k), n (k + i) -/ constructor <;> linarith
lemma T1.tl {s v c} (h : T1 s v c) (hs : |s| ≤ 1) (k) (hk : k ≤ 5) : |v - ∑ d ∈ range k, c d * s ^ d| ≤ tl c k := gr (fun d => mp d hs) h k hk
lemma amul {a b c d : ℝ} (h : |a| ≤ b) (k : |c| ≤ d) : |a * c| ≤ b * d := by
  rw [abs_mul]; exact mul_le_mul h k (abs_nonneg _) ((abs_nonneg _).trans h)
lemma step {v w r b : ℝ} {k} {h n p t : ℕ → ℝ} (a : |v - ∑ d ∈ range k, h d| ≤ r) (hw : |w| ≤ b) (hn : ∀ d, |h d| ≤ n d) (c : ∀ d, |w - p d| ≤ t d) :
    |v * w - ∑ d ∈ range k, h d * p d| ≤ r * b + ∑ d ∈ range k, n d * t d := by
  refine le_of_eq_of_le ?_ ((abs_add_le _ _).trans (add_le_add (amul a hw) ((abs_sum_le_sum_abs _ _).trans (sum_le_sum fun d _ => amul (hn d) (c d)))))
  --> ⊢ |v * w - ∑ d ∈ range k, h d * p d| = |(v - ∑ d ∈ range k, h d) * w + ∑ i ∈ range k, h i * (w - p i)|
  simp only [mul_sub, sum_sub_distrib, ← sum_mul]; congr 1; /-> ⊢ v * w - ∑ d ∈ range k, h d * p d = (v - ∑ d ∈ range k, h d) * w + ((∑ d ∈ range k, h d) * w - ∑ x ∈ range k, h x * p x) -/ ring

abbrev Co := ℕ → ℕ → ℕ → ℝ
structure Pt where
  (x y z : ℝ) (hx : |x| ≤ 1) (hy : |y| ≤ 1) (hz : |z| ≤ 1)
def Hm (p : Pt) (c : Co) (d : ℕ) : ℝ := ∑ i ∈ range (d+1), ∑ j ∈ range (d-i+1), c d i j * p.x ^ i * p.y ^ j * p.z ^ (d-i-j)
def nr (c : Co) (d : ℕ) : ℝ := ∑ i ∈ range (d+1), ∑ j ∈ range (d-i+1), |c d i j|
def ta (c : Co) (r : ℝ) (k : ℕ) := r + ∑ i ∈ range (5-k), nr c (k+i)
def TM (p : Pt) (v : ℝ) (c : Co) (r : ℝ) : Prop := |v - ∑ d ∈ range 5, Hm p c d| ≤ r
lemma Hm_le (p c d) : |Hm p c d| ≤ nr c d :=
  (abs_sum_le_sum_abs _ _).trans (sum_le_sum fun _ _ => (abs_sum_le_sum_abs _ _).trans (sum_le_sum fun _ _ => ((mp _ p.hz).trans (mp _ p.hy)).trans (mp _ p.hx)))
variable {p : Pt} {v w r s : ℝ} {a b : Co}
lemma TM.ta (h : TM p v a r) (k) (hk : k ≤ 5) : |v - ∑ d ∈ range k, Hm p a d| ≤ ta a r k := gr (Hm_le p a) h k hk
def mk (c : Co) : Co := fun d i j => if i + j ≤ d then c d i j else 0
lemma Hm_mk (c d) : Hm p (mk c) d = Hm p c d := sum_congr rfl fun i hi => sum_congr rfl fun j hj => by
  --> ⊢ mk c d i j * p.x ^ i * p.y ^ j * p.z ^ (d - i - j) = c d i j * p.x ^ i * p.y ^ j * p.z ^ (d - i - j)
  rw [mk, if_pos (by simp at hi hj; /-> hi : i ≤ d;  hj : j ≤ d - i  ⊢ i + j ≤ d -/ omega)]
lemma TM.mk (h : TM p v a r) : TM p v (mk a) r := by simpa only [TM, Hm_mk] using h
lemma TM.eq (h : TM p v a r) (e : v = w) : TM p w a r := e ▸ h
def cv (a b : Co) : Co := fun d i j => ∑ e ∈ range (d+1), ∑ k ∈ range (i+1), ∑ l ∈ range (j+1), if k + l ≤ e ∧ i + j + e ≤ d + k + l then a e k l * b (d-e) (i-k) (j-l) else 0
lemma TM.mul (h : TM p v a r) (k : TM p w b s) : TM p (v * w) (W.mk (cv a b)) (r * W.ta b s 0 + ∑ d ∈ range 5, nr a d * W.ta b s (5-d)) := by
  refine TM.mk (le_of_eq_of_le ?_ (step h (by simpa using k.ta 0 (by simp)) (Hm_le p a) fun d => k.ta (5-d) (by omega)))
  --> ⊢ |v * w - ∑ d ∈ range 5, Hm p (cv a b) d| = |v * w - ∑ d ∈ range 5, Hm p a d * ∑ d ∈ range (5 - d), Hm p b d|
  congr 2; simp only [Hm, sum_range_succ, sum_range_zero, Nat.reduceAdd, Nat.reduceSub]
  simp only [cv, sum_range_succ, sum_range_zero, Nat.reduceAdd, Nat.reduceSub, Nat.reduceLeDiff, and_true, and_false, if_true, if_false, add_zero, zero_add, le_refl, zero_le]; ring
lemma TM.lin (h : TM p v a r) (c : ℝ) (k : TM p w b s) (e : ℝ) : TM p (c * v + e * w) (W.mk fun d i j => c * a d i j + e * b d i j) (|c| * r + |e| * s) := by
  refine TM.mk (le_of_eq_of_le ?_ ((abs_add_le _ _).trans (add_le_add (amul le_rfl h) (amul le_rfl k))))
  --> ⊢ |c * v + e * w - ∑ d ∈ range 5, Hm p (fun d i j => c * a d i j + e * b d i j) d| = |c * (v - ∑ d ∈ range 5, Hm p a d) + e * (w - ∑ d ∈ range 5, Hm p b d)|
  simp only [Hm, add_mul, sum_add_distrib, mul_assoc, ← mul_sum]; congr 1; ring
def c1 : Co := fun d _ _ => if d = 0 then 1 else 0
lemma TM.one (p) : TM p 1 c1 0 := by simp [TM, Hm, c1, sum_range_succ]
lemma TM.self (p a) : TM p (∑ d ∈ range 5, Hm p a d) a 0 := by simp [TM]
def lo (a : Co) (r : ℝ) := a 0 0 0 - ta a r 1
lemma TM.low (h : TM p v a r) : lo a r ≤ v := by
  have := (abs_le.1 (h.ta 1 (by simp))).1
  --> this : -W.ta a r 1 ≤ v - ∑ d ∈ range 1, Hm p a d
  simp [Hm] at this; unfold lo; /-> this : a 0 0 0 ≤ v + W.ta a r 1  ⊢ a 0 0 0 - W.ta a r 1 ≤ v -/ linarith
lemma TM.inv {c} (h : TM p v a r) (l : 0 < lo a r) (k : TM p (1 * (v * ∑ d ∈ range 5, Hm p b d) + -1 * 1) c s) : TM p (1 / v) b (W.ta c s 0 / lo a r) := by
  have v0 := l.trans_le h.low
  --> v0 : 0 < v
  have := k.ta 0 (by simp)
  --> this : |1 * (v * ∑ d ∈ range 5, Hm p b d) + -1 * 1 - ∑ d ∈ range 0, Hm p c d| ≤ W.ta c s 0
  rw [TM, le_div_iff₀ l]
  --> ⊢ |1 / v - ∑ d ∈ range 5, Hm p b d| * lo a r ≤ W.ta c s 0
  refine (mul_le_mul_of_nonneg_left (h.low.trans (le_abs_self v)) (abs_nonneg _)).trans (le_of_eq_of_le ?_ this)
  --> ⊢ |1 / v - ∑ d ∈ range 5, Hm p b d| * |v| = |1 * (v * ∑ d ∈ range 5, Hm p b d) + -1 * 1 - ∑ d ∈ range 0, Hm p c d|
  rw [← abs_mul, ← abs_neg, sum_range_zero]; congr 1; field_simp; /-> ⊢ -(1 - v * ∑ d ∈ range 5, Hm p b d) = v * ∑ d ∈ range 5, Hm p b d + -1 - 0 -/ ring
def sr (X Y Z : ℕ → ℝ) : ℝ := tl X 5 * (tl Y 0 * tl Z 0) + ∑ i ∈ range 5, |X i| * (tl Y (5-i) * tl Z 0 + ∑ j ∈ range (5-i), |Y j| * tl Z (5-i-j))
lemma TM.sep {u X Y Z} (h : T1 p.x u X) (k : T1 p.y v Y) (l : T1 p.z w Z) : TM p (u * (v * w)) (fun d i j => X i * Y j * Z (d-i-j)) (sr X Y Z) := by
  have k0 : |v| ≤ tl Y 0 := by simpa using k.tl p.hy 0 (by simp)
  have l0 : |w| ≤ tl Z 0 := by simpa using l.tl p.hz 0 (by simp)
  refine le_of_eq_of_le ?_ (step (h.tl p.hx 5 le_rfl) (amul k0 l0) (fun d => mp d p.hx) fun i => step (k.tl p.hy (5-i) (by omega)) l0 (fun d => mp d p.hy) fun j => l.tl p.hz (5-i-j) (by omega))
  --> ⊢ |u * (v * w) - ∑ d ∈ range 5, Hm p … d| = |u * (v * w) - ∑ d ∈ range 5, X d * p.x ^ d * ∑ d_1 ∈ range (5 - d), Y d_1 * p.y ^ d_1 * ∑ d ∈ range (5 - d - d_1), Z d * p.z ^ d|
  congr 2; simp only [Hm, sum_range_succ, sum_range_zero, Nat.reduceAdd, Nat.reduceSub]; ring
lemma TM.sum {n} {v r : ℕ → ℝ} {a : ℕ → Co} (h : ∀ t < n, TM p (v t) (a t) (r t)) :
    TM p (∑ t ∈ range n, v t) (fun d i j => ∑ t ∈ range n, a t d i j) (∑ t ∈ range n, r t) := by
  induction n with
  --> h : ∀ t < 0, TM p (v t) (a t) (r t)
  --> ⊢ TM p (∑ t ∈ range 0, v t) (fun d i j => ∑ t ∈ range 0, a t d i j) (∑ t ∈ range 0, r t)
  | zero => simp [TM, Hm]
  | succ n ih =>
    --> ih : (∀ t < n, TM p (v t) (a t) (r t)) → TM p (∑ t ∈ range n, v t) (fun d i j => ∑ t ∈ range n, a t d i j) (∑ t ∈ range n, r t)
    --> h : ∀ t < n + 1, TM p (v t) (a t) (r t)
    --> ⊢ TM p (∑ t ∈ range (n + 1), v t) (fun d i j => ∑ t ∈ range (n + 1), a t d i j) (∑ t ∈ range (n + 1), r t)
    have := (ih fun t ht => h t (by omega)).lin 1 (h n (by simp)) 1
    --> this : TM p (1 * ∑ t ∈ range n, v t + 1 * v n) (W.mk fun d i j => 1 * ∑ t ∈ range n, a t d i j + 1 * a n d i j) (|1| * ∑ t ∈ range n, r t + |1| * r n)
    simpa only [TM, Hm_mk, one_mul, abs_one, sum_range_succ _ n] using this
lemma TM.smul (h : TM p v a r) (c : ℝ) : TM p (c * v) (fun d i j => c * a d i j) (|c| * r) := by
  simpa [TM, Hm_mk] using h.lin c h 0

def S3 (f : Co) : ℝ := ∑ d ∈ range 5, ∑ i ∈ range (d+1), ∑ j ∈ range (d-i+1), f d i j
def node (g : ℕ) : ℝ := g / 2 - 1
lemma line (c : Co) (e : ℕ → ℕ → ℕ → ℕ) (b : Co) (hb : ∀ d i j, |c d i j| ≤ b d i j) {x : ℝ} (hx : |x| ≤ 1) :
    ∃ g < 5, |node g| ≤ 1 ∧ S3 (fun d i j => c d i j * node g ^ e d i j) - S3 (fun d i j => b d i j * (e d i j * (e d i j - 1 : ℕ))) / 32 ≤ S3 fun d i j => c d i j * x ^ e d i j := by
  obtain ⟨g, hg, h⟩ := exists_mesh_cell (m := 4) (x := x) node (by simp) (by norm_num [node]; /-> ⊢ -1 ≤ x ∧ x ≤ 1 -/ exact abs_le.1 hx)
  --> g : ℕ;  hg : g < 4;  h : x ∈ Set.Icc (node g) (node (g + 1))
  have N g (h : g < 5) : |node g| ≤ 1 := by interval_cases g <;> norm_num [node, abs_le]
  have D (c : Co) (e : ℕ → ℕ → ℕ → ℕ) x : HasDerivAt (fun x => S3 fun d i j => c d i j * x ^ e d i j) (S3 fun d i j => c d i j * e d i j * x ^ (e d i j - 1)) x :=
    .fun_sum fun _ _ => .fun_sum fun _ _ => .fun_sum fun _ _ => ((hasDerivAt_pow _ x).const_mul _).congr_deriv (by ring)
  have n1 := N g (by omega); have n2 := N (g+1) (by omega)
  --> n1 : |node g| ≤ 1;  n2 : |node (g + 1)| ≤ 1
  have := min_ends_sub_le (M := S3 (fun d i j => b d i j * (e d i j * (e d i j - 1 : ℕ)))) (fun x hx => ⟨D c e x, D _ _ x,
    sum_le_sum fun d _ => sum_le_sum fun i _ => sum_le_sum fun j _ => (le_abs_self _).trans ((mp _ (abs_le.2 ⟨(abs_le.1 n1).1.trans hx.1, hx.2.trans (abs_le.1 n2).2⟩)).trans (by
      --> hx✝ : |x✝³| ≤ 1;  h : x✝³ ∈ Set.Icc (node g) (node (g + 1));  hx : x ∈ Set.Icc (node g) (node (g + 1))
      --> d : ℕ;  x✝² : d ∈ range 5;  i : ℕ;  x✝¹ : i ∈ range (d + 1);  j : ℕ;  x✝ : j ∈ range (d - i + 1)
      --> ⊢ |c d i j * ↑(e d i j) * ↑(e d i j - 1)| ≤ (fun d i j => b d i j * (↑(e d i j) * ↑(e d i j - 1))) d i j
      rw [mul_assoc]; /-> ⊢ |c d i j * (↑(e d i j) * ↑(e d i j - 1))| ≤ (fun d i j => b d i j * (↑(e d i j) * ↑(e d i j - 1))) d i j -/ exact amul (hb d i j) (abs_of_nonneg (by positivity)).le))⟩)
    (sum_nonneg fun d _ => sum_nonneg fun i _ => sum_nonneg fun j _ => mul_nonneg ((abs_nonneg _).trans (hb d i j)) (by positivity)) h
  --> this : min (S3 fun d i j => c d i j * node g ^ e d i j) (S3 fun d i j => c d i j * node (g + 1) ^ e d i j) - (S3 fun d i j => b d i j * (↑(e d i j) * ↑(e d i j - 1))) * (node (g + 1) - node g) ^ 2 / 8 ≤ S3 fun d i j => c d i j * x ^ e d i j
  rw [show node (g+1) - node g = 1/2 by simp [node]; ring, sub_le_iff_le_add, min_le_iff] at this
  --> this : … ≤ (S3 fun d i j => c d i j * x ^ e d i j) + … * (1 / 2) ^ 2 / 8 ∨ (S3 fun d i j => c d i j * node (g + 1) ^ e d i j) ≤ (S3 fun d i j => c d i j * x ^ e d i j) + (S3 fun d i j => b d i j * (↑(e d i j) * ↑(e d i j - 1))) * (1 / 2) ^ 2 / 8
  rcases this with h | h
  --> h : (S3 fun d i j => c d i j * node g ^ e d i j) ≤ (S3 fun d i j => c d i j * x ^ e d i j) + (S3 fun d i j => b d i j * (↑(e d i j) * ↑(e d i j - 1))) * (1 / 2) ^ 2 / 8
  · exact ⟨g, by omega, n1, by linarith⟩
  --> h : (S3 fun d i j => c d i j * node (g + 1) ^ e d i j) ≤ (S3 fun d i j => c d i j * x ^ e d i j) + (S3 fun d i j => b d i j * (↑(e d i j) * ↑(e d i j - 1))) * (1 / 2) ^ 2 / 8
  · exact ⟨g+1, by omega, n2, by linarith⟩
def sag (a : Co) := S3 (fun d i j => |a d i j| * ((i * (i-1) + j * (j-1) + (d-i-j) * (d-i-j-1) : ℕ) : ℝ)) / 32
lemma TM.pos (h : TM p v a r) (c : 0 < lo a r ∨ ∀ f < 5, ∀ g < 5, ∀ k < 5, r + sag a < S3 fun d i j => a d i j * (node f ^ i * node g ^ j * node k ^ (d-i-j))) : 0 < v := by
  rcases c with c | c
  --> c : 0 < lo a r
  · exact c.trans_le h.low
  --> c : ∀ f < 5, ∀ g < 5, ∀ k < 5, r + sag a < S3 fun d i j => a d i j * (node f ^ i * node g ^ j * node k ^ (d - i - j))
  obtain ⟨f, f1, f2, f3⟩ := line (fun d i j => a d i j * p.y ^ j * p.z ^ (d-i-j)) (fun _ i _ => i) _ (fun _ _ _ => (mp _ p.hz).trans (mp _ p.hy)) p.hx
  --> f : ℕ;  f1 : f < 5;  f2 : |node f| ≤ 1
  --> f3 : (S3 fun d i j => a d i j * p.y ^ j * p.z ^ (d - i - j) * node f ^ i) - (S3 fun d i j => |a d i j| * (↑i * ↑(i - 1))) / 32 ≤ S3 fun d i j => a d i j * p.y ^ j * p.z ^ (d - i - j) * p.x ^ i
  obtain ⟨g, g1, g2, g3⟩ := line (fun d i j => a d i j * node f ^ i * p.z ^ (d-i-j)) (fun _ _ j => j) _ (fun _ _ _ => (mp _ p.hz).trans (mp _ f2)) p.hy
  --> g : ℕ;  g1 : g < 5;  g2 : |node g| ≤ 1
  --> g3 : (S3 fun d i j => a d i j * node f ^ i * p.z ^ (d - i - j) * node g ^ j) - (S3 fun d i j => |a d i j| * (↑j * ↑(j - 1))) / 32 ≤ S3 fun d i j => a d i j * node f ^ i * p.z ^ (d - i - j) * p.y ^ j
  obtain ⟨k, k1, k2, k3⟩ := line (fun d i j => a d i j * node f ^ i * node g ^ j) (fun d i j => d-i-j) _ (fun _ _ _ => (mp _ g2).trans (mp _ f2)) p.hz
  --> k : ℕ;  k1 : k < 5;  k2 : |node k| ≤ 1
  --> k3 : (S3 fun d i j => a d i j * node f ^ i * node g ^ j * node k ^ (d - i - j)) - (S3 fun d i j => |a d i j| * (↑(d - i - j) * ↑(d - i - j - 1))) / 32 ≤ S3 fun d i j => a d i j * node f ^ i * node g ^ j * p.z ^ (d - i - j)
  have c := c f f1 g g1 k k1
  --> c : r + sag a < S3 fun d i j => a d i j * (node f ^ i * node g ^ j * node k ^ (d - i - j))
  have h := (abs_le.1 h).1
  --> h : -r ≤ v - ∑ d ∈ range 5, Hm p a d
  simp only [sag, S3, Hm, Nat.cast_add, Nat.cast_mul, mul_add, sum_add_distrib] at *
  --> h : -r ≤ v - ∑ d ∈ range 5, ∑ i ∈ range (d + 1), ∑ j ∈ range (d - i + 1), a d i j * p.x ^ i * p.y ^ j * p.z ^ (d - i - j)
  --> f3 : ∑ x ∈ range 5, ∑ x_1 ∈ range (x + 1), ∑ x_2 ∈ range (x - x_1 + 1), a x x_1 x_2 * p.y ^ x_2 * p.z ^ (x - x_1 - x_2) * node f ^ x_1 - (∑ x ∈ range 5, ∑ x_1 ∈ range (x + 1), ∑ x_2 ∈ range (x - x_1 + 1), |a x x_1 x_2| * (↑x_1 * ↑(x_1 - 1))) / 32 ≤ ∑ x ∈ range 5, ∑ x_1 ∈ range (x + 1), ∑ x_2 ∈ range (x - x_1 + 1), a x x_1 x_2 * p.y ^ x_2 * p.z ^ (x - x_1 - x_2) * p.x ^ x_1
  --> g3 : ∑ x ∈ range 5, ∑ x_1 ∈ range (x + 1), ∑ x_2 ∈ range (x - x_1 + 1), a x x_1 x_2 * node f ^ x_1 * p.z ^ (x - x_1 - x_2) * node g ^ x_2 - (∑ x ∈ range 5, ∑ x_1 ∈ range (x + 1), ∑ x_2 ∈ range (x - x_1 + 1), |a x x_1 x_2| * (↑x_2 * ↑(x_2 - 1))) / 32 ≤ ∑ x ∈ range 5, ∑ x_1 ∈ range (x + 1), ∑ x_2 ∈ range (x - x_1 + 1), a x x_1 x_2 * node f ^ x_1 * p.z ^ (x - x_1 - x_2) * p.y ^ x_2
  --> k3 : ∑ x ∈ range 5, ∑ x_1 ∈ range (x + 1), ∑ x_2 ∈ range (x - x_1 + 1), a x x_1 x_2 * node f ^ x_1 * node g ^ x_2 * node k ^ (x - x_1 - x_2) - (∑ x ∈ range 5, ∑ x_1 ∈ range (x + 1), ∑ x_2 ∈ range (x - x_1 + 1), |a x x_1 x_2| * (↑(x - x_1 - x_2) * ↑(x - x_1 - x_2 - 1))) / 32 ≤ ∑ x ∈ range 5, ∑ x_1 ∈ range (x + 1), ∑ x_2 ∈ range (x - x_1 + 1), a x x_1 x_2 * node f ^ x_1 * node g ^ x_2 * p.z ^ (x - x_1 - x_2)
  simp only [mul_comm, mul_left_comm, mul_assoc] at *
  --> h : -r ≤ v - ∑ x ∈ range 5, ∑ x_1 ∈ range (x + 1), ∑ x_2 ∈ range (x - x_1 + 1), a x x_1 x_2 * (p.x ^ x_1 * (p.y ^ x_2 * p.z ^ (x - x_1 - x_2)))
  --> f3 : ∑ x ∈ range 5, ∑ x_1 ∈ range (x + 1), ∑ x_2 ∈ range (x - x_1 + 1), a x x_1 x_2 * (p.y ^ x_2 * (p.z ^ (x - x_1 - x_2) * node f ^ x_1)) - … ≤ ∑ x ∈ range 5, ∑ x_1 ∈ range (x + 1), ∑ x_2 ∈ range (x - x_1 + 1), a x x_1 x_2 * (p.x ^ x_1 * (p.y ^ x_2 * p.z ^ (x - x_1 - x_2)))
  --> g3 : ∑ x ∈ range 5, ∑ x_1 ∈ range (x + 1), ∑ x_2 ∈ range (x - x_1 + 1), a x x_1 x_2 * (p.z ^ (x - x_1 - x_2) * (node f ^ x_1 * node g ^ x_2)) - … ≤ ∑ x ∈ range 5, ∑ x_1 ∈ range (x + 1), ∑ x_2 ∈ range (x - x_1 + 1), a x x_1 x_2 * (p.y ^ x_2 * (p.z ^ (x - x_1 - x_2) * node f ^ x_1))
  --> k3 : ∑ x ∈ range 5, ∑ x_1 ∈ range (x + 1), ∑ x_2 ∈ range (x - x_1 + 1), a x x_1 x_2 * (node f ^ x_1 * (node g ^ x_2 * node k ^ (x - x_1 - x_2))) - … ≤ ∑ x ∈ range 5, ∑ x_1 ∈ range (x + 1), ∑ x_2 ∈ range (x - x_1 + 1), a x x_1 x_2 * (p.z ^ (x - x_1 - x_2) * (node f ^ x_1 * node g ^ x_2))
  linarith

/-- A tree of boxes. -/
lemma tree {N} (L H : ℕ → ℕ → ℝ) (ax ch : ℕ → ℕ) (x : ℕ → ℝ)
    (h : ∀ n < N, ch n = 0 ∨ (n < ch n ∧ ch n + 1 < N ∧ L (ch n + 1) (ax n) ≤ H (ch n) (ax n) ∧ ∀ k < 3, L (ch n) k ≤ L n k ∧ H n k ≤ H (ch n + 1) k ∧ (k = ax n ∨ L (ch n + 1) k ≤ L n k ∧ H n k ≤ H (ch n) k)))
    (n) (hn : n < N) (hx : ∀ k < 3, L n k ≤ x k ∧ x k ≤ H n k) : ∃ n < N, ch n = 0 ∧ ∀ k < 3, L n k ≤ x k ∧ x k ≤ H n k := by
  obtain a | ⟨a, b, c, d⟩ := h n hn
  --> a : ch n = 0
  · exact ⟨n, hn, a, hx⟩
  --> a : n < ch n;  b : ch n + 1 < N;  c : L (ch n + 1) (ax n) ≤ H (ch n) (ax n)
  --> d : ∀ k < 3, L (ch n) k ≤ L n k ∧ H n k ≤ H (ch n + 1) k ∧ (k = ax n ∨ L (ch n + 1) k ≤ L n k ∧ H n k ≤ H (ch n) k)
  by_cases e : x (ax n) ≤ H (ch n) (ax n)
  --> e : x (ax n) ≤ H (ch n) (ax n)
  · exact tree L H ax ch x h (ch n) (by omega) fun k hk => by have := d k hk; have := hx k hk; clear h d hx; /-> k : ℕ;  hk : k < 3;  this✝ : L (ch n) k ≤ L n k ∧ H n k ≤ H (ch n + 1) k ∧ (k = ax n ∨ L (ch n + 1) k ≤ L n k ∧ H n k ≤ H (ch n) k);  this : L n k ≤ x k ∧ x k ≤ H n k  ⊢ L (ch n) k ≤ x k ∧ x k ≤ H (ch n) k -/ grind
  --> e : ¬x (ax n) ≤ H (ch n) (ax n)
  · exact tree L H ax ch x h (ch n + 1) b fun k hk => by have := d k hk; have := hx k hk; clear h d hx; /-> k : ℕ;  hk : k < 3;  this✝ : L (ch n) k ≤ L n k ∧ H n k ≤ H (ch n + 1) k ∧ (k = ax n ∨ L (ch n + 1) k ≤ L n k ∧ H n k ≤ H (ch n) k);  this : L n k ≤ x k ∧ x k ≤ H n k  ⊢ L (ch n + 1) k ≤ x k ∧ x k ≤ H (ch n + 1) k -/ grind
termination_by N - n
lemma coordS {m h x : ℝ} (a : m - h ≤ x ∧ x ≤ m + h) : ∃ s, 0 ≤ h ∧ |s| ≤ 1 ∧ x = m + h * s := by
  have h0 : 0 ≤ h := by linarith
  rcases h0.eq_or_lt with rfl | p
  --> a : m - 0 ≤ x ∧ x ≤ m + 0;  h0 : 0 ≤ 0  ⊢ ∃ s, 0 ≤ 0 ∧ |s| ≤ 1 ∧ x = m + 0 * s
  · exact ⟨0, h0, by simp, by linarith⟩
  --> p : 0 < h
  · exact ⟨(x - m) / h, h0, by rw [abs_div, abs_of_pos p, div_le_one p]; grind, by field_simp; /-> ⊢ x = m + (x - m) -/ ring⟩
end W
end
end

-- Module GI
section
noncomputable section
namespace W
open QM Finset Numerics Real
def vec (c : ℕ → ℝ) : Space := !₂[c 0, c 1, c 2]
lemma nsq (x y : Space) : ‖x - y‖ ^ 2 = (x 0 - y 0) ^ 2 + (x 1 - y 1) ^ 2 + (x 2 - y 2) ^ 2 := by
  simp [EuclideanSpace.norm_sq_eq, Fin.sum_univ_three]
lemma vsq (a b) : ‖vec a - vec b‖ ^ 2 = ∑ k ∈ range 3, (a k - b k) ^ 2 := by rw [nsq]; simp [vec, sum_range_succ]
def gs (a : ℝ) (C x : Space) : ℝ := exp (-a * ‖x - C‖ ^ 2)
def ls (a : ℝ) (C x : Space) : ℝ := (4 * a ^ 2 * ‖x - C‖ ^ 2 - 6 * a) * gs a C x
def G3 (i j k : ℕ) (a : ℝ) (C x : Space) := gl i a (x 0 - C 0) * (gl j a (x 1 - C 1) * gl k a (x 2 - C 2))
lemma G3_eq (i j k a C x) : G3 i j k a C x = (x 0 - C 0) ^ i * (x 1 - C 1) ^ j * (x 2 - C 2) ^ k * gs a C x := by
  simp only [G3, gl, gs, nsq, mul_add, exp_add]; /-> ⊢ (x.ofLp 0 - C.ofLp 0) ^ i * rexp (-a * (x.ofLp 0 - C.ofLp 0) ^ 2) * ((x.ofLp 1 - C.ofLp 1) ^ j * rexp (-a * (x.ofLp 1 - C.ofLp 1) ^ 2) * ((x.ofLp 2 - C.ofLp 2) ^ k * rexp (-a * (x.ofLp 2 - C.ofLp 2) ^ 2))) = … * (rexp (-a * (x.ofLp 0 - C.ofLp 0) ^ 2) * rexp (-a * (x.ofLp 1 - C.ofLp 1) ^ 2) * rexp (-a * (x.ofLp 2 - C.ofLp 2) ^ 2)) -/ ring
lemma G3_0 : G3 0 0 0 = gs := by funext a C x; /-> a : ℝ;  C x : Space  ⊢ G3 0 0 0 a C x = gs a C x -/ simp [G3_eq]
lemma gs_gto (a C) : gs a C = gto a C 0 := by funext x; simp [gs, gto]
lemma gs_t {a} (h : 0 < a) (C) : Trial (gs a C) := by unfold gs; fun_prop (disch := positivity)
lemma gs_m {a} (h : 0 ≤ a) (C) : Tempered (gs a C) := Tempered.gaussian (by fun_prop) h
@[fun_prop] lemma gs_s (a C) : ContDiff ℝ (⊤ : ℕ∞) (gs a C) := (contDiff_const.mul ((contDiff_id.sub contDiff_const).norm_sq ℝ)).exp
@[fun_prop] lemma gs_d (a C) : Differentiable ℝ (gs a C) := (gs_s a C).differentiable (by simp)
lemma ls_t {a} (h : 0 < a) (C) : Trial (ls a C) := (gs_t h C).tempered_mul (by fun_prop)
lemma pd_gs (a C k) : pd (unit k) (gs a C) = fun x => -2 * a * (x k - C k) * gs a C x := by
  rw [gs_gto, pd_gto]; funext x; fin_cases k <;> simp [gto, Fin.prod_univ_three] <;> ring
lemma lap_gs (a C) : lap (gs a C) = ls a C := by
  rw [gs_gto, lap_gto]; funext x; simp [gto, ls, gs, Fin.prod_univ_three, Fin.sum_univ_three, nsq]; /-> x : Space  ⊢ (long) -/ ring
lemma green {a f} (h : 0 < a) (C) (hf : Trial f) : ∫ x, ∑ k, pd (unit k) (gs a C) x * pd (unit k) f x = - ∫ x, ls a C x * f x := by
  have t k : Trial (pd (unit k) (gs a C)) := by rw [pd_gs]; /-> ⊢ Trial fun x => -2 * a * (x.ofLp k - C.ofLp k) * gs a C x -/ exact (gs_t h C).tempered_mul (by fun_prop)
  simp only [← lap_gs, lap, sum_mul]
  --> ⊢ … = -∫ (x : Space), ∑ i, pd (unit i) (pd (unit i) (gs a C)) x * f x
  rw [integral_finsetSum _ fun k _ => ((t k).rapid.mul_slow (.pd hf.tempered _)).integrable, integral_finsetSum _ fun k _ => (hf.rapid.slow_mul (.pd (t k).tempered _)).integrable, ← sum_neg_distrib]
  --> ⊢ ∑ i, ∫ (a_1 : Space), pd (unit i) (gs a C) a_1 * pd (unit i) f a_1 = ∑ x, -∫ (a_1 : Space), pd (unit x) (pd (unit x) (gs a C)) a_1 * f a_1
  exact sum_congr rfl fun k _ => by_parts (t k).tempered hf _
set_option maxHeartbeats 2000000 in
lemma mom {r} (h : 0 < r) (P A B : Space) (α β γ δ : ℝ) : ∫ x, (α * ‖x - A‖ ^ 2 + β) * (γ * ‖x - B‖ ^ 2 + δ) * gs r P x =
    √(π / r) ^ 3 * ((α * (‖P - A‖ ^ 2 + 3 / 2 / r) + β) * (γ * (‖P - B‖ ^ 2 + 3 / 2 / r) + δ) + α * γ / r * (3 / 2 / r + ‖P - A‖ ^ 2 + ‖P - B‖ ^ 2 - ‖A - B‖ ^ 2)) := by
  have I i j k : Integrable (G3 i j k r P) := by rw [funext (G3_eq i j k r P)]; /-> ⊢ Integrable (fun x => (x.ofLp 0 - P.ofLp 0) ^ i * (x.ofLp 1 - P.ofLp 1) ^ j * (x.ofLp 2 - P.ofLp 2) ^ k * gs r P x) volume -/ exact ((gs_t h P).tempered_mul (by fun_prop)).integrable
  let m l := qm_expansion l 0 0 (1 / (2 * r)) 0 0
  have J i j k : ∫ x, G3 i j k r P x = √(π / r) ^ 3 * (m i * m j * m k) := by
    refine Eq.trans ?_ ((gto_overlap (a := r) (b := 0) (A := P) (B := P) (l := ![i,j,k]) (m := 0) (by simpa)).trans ?_)
    --> ⊢ ∫ (x : Space), G3 i j k r P x = ∫ (x : Space), gto r P ![i, j, k] x * gto 0 P 0 x
    · simp [G3_eq, gto, gs, Fin.prod_univ_three]
    --> ⊢ ∏ k_1, qm_overlap r (P.ofLp k_1) (![i, j, k] k_1) 0 (P.ofLp k_1) (0 k_1) = √(π / r) ^ 3 * (m i * m j * m k)
    · simp [Fin.prod_univ_three, qm_overlap, qm_product, m]; /-> ⊢ qm_expansion i 0 0 (r⁻¹ * 2⁻¹) 0 0 * √(π / r) * (qm_expansion j 0 0 (r⁻¹ * 2⁻¹) 0 0 * √(π / r)) * (qm_expansion k 0 0 (r⁻¹ * 2⁻¹) 0 0 * √(π / r)) = √(π / r) ^ 3 * (qm_expansion i 0 0 (r⁻¹ * 2⁻¹) 0 0 * qm_expansion j 0 0 (r⁻¹ * 2⁻¹) 0 0 * qm_expansion k 0 0 (r⁻¹ * 2⁻¹) 0 0) -/ ring
  have m' : m 0 = 1 ∧ m 1 = 0 ∧ m 2 = 1 / 2 / r ∧ m 3 = 0 ∧ m 4 = 3 / 4 / r ^ 2 := by
    simp only [m]
    --> ⊢ qm_expansion 0 0 0 (1 / (2 * r)) 0 0 = 1 ∧ qm_expansion 1 0 0 (1 / (2 * r)) 0 0 = 0 ∧ qm_expansion 2 0 0 (1 / (2 * r)) 0 0 = 1 / 2 / r ∧ qm_expansion 3 0 0 (1 / (2 * r)) 0 0 = 0 ∧ qm_expansion 4 0 0 (1 / (2 * r)) 0 0 = 3 / 4 / r ^ 2
    iterate 5 (unfold qm_expansion; norm_num)
    --> ⊢ r⁻¹ * (1 / 2) = 1 / 2 / r ∧ r⁻¹ * (1 / 2) * (r⁻¹ * (1 / 2)) + 2 * (r⁻¹ * (1 / 2) * (r⁻¹ * (1 / 2))) = 3 / 4 / r ^ 2
    constructor <;> ring
  have e x : (α * ‖x - A‖ ^ 2 + β) * (γ * ‖x - B‖ ^ 2 + δ) * gs r P x = (α*γ) * G3 4 0 0 r P x + (2*(P 0 - A 0)*α*γ + 2*(P 0 - B 0)*α*γ) * G3 3 0 0 r P x + (2*α*γ) * G3 2 2 0 r P x + (2*(P 1 - A 1)*α*γ + 2*(P 1 - B 1)*α*γ) * G3 2 1 0 r P x + (2*α*γ) * G3 2 0 2 r P x + (2*(P 2 - A 2)*α*γ + 2*(P 2 - B 2)*α*γ) * G3 2 0 1 r P x + ((P 0 - A 0)^2*α*γ + 4*(P 0 - A 0)*(P 0 - B 0)*α*γ + (P 1 - A 1)^2*α*γ + (P 2 - A 2)^2*α*γ + (P 0 - B 0)^2*α*γ + (P 1 - B 1)^2*α*γ + (P 2 - B 2)^2*α*γ + α*δ + β*γ) * G3 2 0 0 r P x + (2*(P 0 - A 0)*α*γ + 2*(P 0 - B 0)*α*γ) * G3 1 2 0 r P x + (4*(P 0 - A 0)*(P 1 - B 1)*α*γ + 4*(P 1 - A 1)*(P 0 - B 0)*α*γ) * G3 1 1 0 r P x + (2*(P 0 - A 0)*α*γ + 2*(P 0 - B 0)*α*γ) * G3 1 0 2 r P x + (4*(P 0 - A 0)*(P 2 - B 2)*α*γ + 4*(P 2 - A 2)*(P 0 - B 0)*α*γ) * G3 1 0 1 r P x + (2*(P 0 - A 0)^2*(P 0 - B 0)*α*γ + 2*(P 0 - A 0)*(P 0 - B 0)^2*α*γ + 2*(P 0 - A 0)*(P 1 - B 1)^2*α*γ + 2*(P 0 - A 0)*(P 2 - B 2)^2*α*γ + 2*(P 0 - A 0)*α*δ + 2*(P 1 - A 1)^2*(P 0 - B 0)*α*γ + 2*(P 2 - A 2)^2*(P 0 - B 0)*α*γ + 2*(P 0 - B 0)*β*γ) * G3 1 0 0 r P x + (α*γ) * G3 0 4 0 r P x + (2*(P 1 - A 1)*α*γ + 2*(P 1 - B 1)*α*γ) * G3 0 3 0 r P x + (2*α*γ) * G3 0 2 2 r P x + (2*(P 2 - A 2)*α*γ + 2*(P 2 - B 2)*α*γ) * G3 0 2 1 r P x + ((P 0 - A 0)^2*α*γ + (P 1 - A 1)^2*α*γ + 4*(P 1 - A 1)*(P 1 - B 1)*α*γ + (P 2 - A 2)^2*α*γ + (P 0 - B 0)^2*α*γ + (P 1 - B 1)^2*α*γ + (P 2 - B 2)^2*α*γ + α*δ + β*γ) * G3 0 2 0 r P x + (2*(P 1 - A 1)*α*γ + 2*(P 1 - B 1)*α*γ) * G3 0 1 2 r P x + (4*(P 1 - A 1)*(P 2 - B 2)*α*γ + 4*(P 2 - A 2)*(P 1 - B 1)*α*γ) * G3 0 1 1 r P x + (2*(P 0 - A 0)^2*(P 1 - B 1)*α*γ + 2*(P 1 - A 1)^2*(P 1 - B 1)*α*γ + 2*(P 1 - A 1)*(P 0 - B 0)^2*α*γ + 2*(P 1 - A 1)*(P 1 - B 1)^2*α*γ + 2*(P 1 - A 1)*(P 2 - B 2)^2*α*γ + 2*(P 1 - A 1)*α*δ + 2*(P 2 - A 2)^2*(P 1 - B 1)*α*γ + 2*(P 1 - B 1)*β*γ) * G3 0 1 0 r P x + (α*γ) * G3 0 0 4 r P x + (2*(P 2 - A 2)*α*γ + 2*(P 2 - B 2)*α*γ) * G3 0 0 3 r P x + ((P 0 - A 0)^2*α*γ + (P 1 - A 1)^2*α*γ + (P 2 - A 2)^2*α*γ + 4*(P 2 - A 2)*(P 2 - B 2)*α*γ + (P 0 - B 0)^2*α*γ + (P 1 - B 1)^2*α*γ + (P 2 - B 2)^2*α*γ + α*δ + β*γ) * G3 0 0 2 r P x + (2*(P 0 - A 0)^2*(P 2 - B 2)*α*γ + 2*(P 1 - A 1)^2*(P 2 - B 2)*α*γ + 2*(P 2 - A 2)^2*(P 2 - B 2)*α*γ + 2*(P 2 - A 2)*(P 0 - B 0)^2*α*γ + 2*(P 2 - A 2)*(P 1 - B 1)^2*α*γ + 2*(P 2 - A 2)*(P 2 - B 2)^2*α*γ + 2*(P 2 - A 2)*α*δ + 2*(P 2 - B 2)*β*γ) * G3 0 0 1 r P x + ((P 0 - A 0)^2*(P 0 - B 0)^2*α*γ + (P 0 - A 0)^2*(P 1 - B 1)^2*α*γ + (P 0 - A 0)^2*(P 2 - B 2)^2*α*γ + (P 0 - A 0)^2*α*δ + (P 1 - A 1)^2*(P 0 - B 0)^2*α*γ + (P 1 - A 1)^2*(P 1 - B 1)^2*α*γ + (P 1 - A 1)^2*(P 2 - B 2)^2*α*γ + (P 1 - A 1)^2*α*δ + (P 2 - A 2)^2*(P 0 - B 0)^2*α*γ + (P 2 - A 2)^2*(P 1 - B 1)^2*α*γ + (P 2 - A 2)^2*(P 2 - B 2)^2*α*γ + (P 2 - A 2)^2*α*δ + (P 0 - B 0)^2*β*γ + (P 1 - B 1)^2*β*γ + (P 2 - B 2)^2*β*γ + β*δ) * G3 0 0 0 r P x := by simp only [G3_eq, nsq]; ring
  have K (c : ℝ) i j k : Integrable (fun x => c * G3 i j k r P x) := (I i j k).const_mul c
  simp only [e]
  repeat rw [integral_add (by repeat (first | with_reducible exact K _ _ _ _ | refine Integrable.fun_add ?_ (K _ _ _ _))) (K _ _ _ _)]
  simp only [integral_const_mul, J, m', nsq]; ring
lemma tri {a b c : ℝ} (h : 0 < a + b + c) (A B C : Space) :
    (∫ x, gs c C x * (gs a A x * gs b B x) = rtpi ^ 3 * tri0 a b c (‖A-B‖^2) (‖A-C‖^2) (‖B-C‖^2)) ∧
    (∫ x, gs c C x * (gs a A x * ls b B x) = rtpi ^ 3 * tri1 a b c (‖A-B‖^2) (‖A-C‖^2) (‖B-C‖^2)) ∧
    (∫ x, gs c C x * (ls a A x * ls b B x) = rtpi ^ 3 * tri2 a b c (‖A-B‖^2) (‖A-C‖^2) (‖B-C‖^2)) := by
  simp only [tri0, tri1, tri2]
  generalize he : (a * b * ‖A-B‖^2 + c * (a * ‖A-C‖^2 + b * ‖B-C‖^2)) / (a+b+c) = e
  --> e : ℝ;  he : (a * b * ‖A - B‖ ^ 2 + c * (a * ‖A - C‖ ^ 2 + b * ‖B - C‖ ^ 2)) / (a + b + c) = e
  --> ⊢ (long)
  obtain ⟨P, hP⟩ : ∃ P, ∀ x, a * ‖x-A‖^2 + b * ‖x-B‖^2 + c * ‖x-C‖^2 = e + (a+b+c) * ‖x-P‖^2 :=
    ⟨(a+b+c)⁻¹ • (a • A + b • B + c • C), fun x => by subst he; simp only [nsq]; simp; field_simp; ring⟩
  clear he; generalize a + b + c = r at *
  --> r : ℝ;  h : 0 < r
  --> hP : ∀ (x : Space), a * ‖x - A‖ ^ 2 + b * ‖x - B‖ ^ 2 + c * ‖x - C‖ ^ 2 = e + r * ‖x - P‖ ^ 2
  --> ⊢ (long)
  have g x : gs c C x * (gs a A x * gs b B x) = exp (-e) * gs r P x := by simp only [gs, ← exp_add]; congr 1; /-> ⊢ -c * ‖x - C‖ ^ 2 + (-a * ‖x - A‖ ^ 2 + -b * ‖x - B‖ ^ 2) = -e + -r * ‖x - P‖ ^ 2 -/ linarith [hP x]
  have U : ‖P-A‖^2 = (b * ‖A-B‖^2 + c * ‖A-C‖^2 - e) / r := by have := hP A; rw [norm_sub_rev A P] at this; simp at this; field_simp; /-> this : b * ‖A - B‖ ^ 2 + c * ‖A - C‖ ^ 2 = e + r * ‖P - A‖ ^ 2  ⊢ ‖P - A‖ ^ 2 * r = b * ‖A - B‖ ^ 2 + c * ‖A - C‖ ^ 2 - e -/ linarith
  have V : ‖P-B‖^2 = (a * ‖A-B‖^2 + c * ‖B-C‖^2 - e) / r := by have := hP B; rw [norm_sub_rev B P, norm_sub_rev B A] at this; simp at this; field_simp; /-> this : a * ‖A - B‖ ^ 2 + c * ‖B - C‖ ^ 2 = e + r * ‖P - B‖ ^ 2  ⊢ ‖P - B‖ ^ 2 * r = a * ‖A - B‖ ^ 2 + c * ‖B - C‖ ^ 2 - e -/ linarith
  have s : √(π / r) ^ 3 = rtpi ^ 3 / (r * √r) := by rw [sqrt_div pi_pos.le, div_pow, pow_succ √r, sq_sqrt h.le]; /-> ⊢ √π ^ 3 / (r * √r) = rtpi ^ 3 / (r * √r) -/ rfl
  have M α β γ δ := congrArg (exp (-e) * ·) (mom h P A B α β γ δ)
  --> M : ∀ (α β γ δ : ℝ), rexp (-e) * ∫ (x : Space), (α * ‖x - A‖ ^ 2 + β) * (γ * ‖x - B‖ ^ 2 + δ) * gs r P x = rexp (-e) * (√(π / r) ^ 3 * ((α * (‖P - A‖ ^ 2 + 3 / 2 / r) + β) * (γ * (‖P - B‖ ^ 2 + 3 / 2 / r) + δ) + α * γ / r * (3 / 2 / r + ‖P - A‖ ^ 2 + ‖P - B‖ ^ 2 - ‖A - B‖ ^ 2)))
  --> ⊢ (long)
  simp only [← integral_const_mul, U, V, s] at M
  --> M : ∀ (α β γ δ : ℝ), ∫ (a : Space), rexp (-e) * ((α * ‖a - A‖ ^ 2 + β) * (γ * ‖a - B‖ ^ 2 + δ) * gs r P a) = rexp (-e) * (rtpi ^ 3 / (r * √r) * ((α * ((b * ‖A - B‖ ^ 2 + c * ‖A - C‖ ^ 2 - e) / r + 3 / 2 / r) + β) * (γ * ((a * ‖A - B‖ ^ 2 + c * ‖B - C‖ ^ 2 - e) / r + 3 / 2 / r) + δ) + α * γ / r * (3 / 2 / r + (b * ‖A - B‖ ^ 2 + c * ‖A - C‖ ^ 2 - e) / r + (a * ‖A - B‖ ^ 2 + c * ‖B - C‖ ^ 2 - e) / r - ‖A - B‖ ^ 2)))
  --> ⊢ (long)
  refine ⟨.trans (congrArg _ (funext fun x => ?_)) ((M 0 1 0 1).trans (by ring)), .trans (congrArg _ (funext fun x => ?_)) ((M 0 1 (4*b^2) (-6*b)).trans (by ring)),
    .trans (congrArg _ (funext fun x => ?_)) ((M (4*a^2) (-6*a) (4*b^2) (-6*b)).trans (by ring))⟩ <;> rw [mul_left_comm (exp _), ← g] <;> (try unfold ls) <;> ring
def GS (n : ℕ) (c a : ℕ → ℝ) (C : ℕ → ℕ → ℝ) (x : Space) := ∑ t ∈ range n, c t * gs (a t) (vec (C t)) x
lemma GS_m {n c a C} (h : ∀ t < n, 0 ≤ a t) : Tempered (GS n c a C) := .sum _ fun t ht => (Tempered.const _).mul (gs_m (h t (mem_range.1 ht)) _)
def B2 (F f g : Space → ℝ) := ∫ x, F x * (f x * g x)
lemma B2_GS {n c a C f g} {v : ℕ → ℝ} (h : ∀ t < n, 0 ≤ a t) (hf : Trial f) (hg : Trial g) (e : ∀ t < n, ∫ x, gs (a t) (vec (C t)) x * (f x * g x) = rtpi ^ 3 * v t) :
    B2 (GS n c a C) f g = rtpi ^ 3 * ∑ t ∈ range n, c t * v t := by
  simp only [B2, GS, sum_mul, mul_sum, mul_assoc]
  --> ⊢ ∫ (x : Space), ∑ x_1 ∈ range n, c x_1 * (gs (a x_1) (vec (C x_1)) x * (f x * g x)) = ∑ i ∈ range n, rtpi ^ 3 * (c i * v i)
  rw [integral_finsetSum _ fun t ht => by have := gs_m (h t (mem_range.1 ht)) (vec (C t)); generalize gs _ _ = q at *; /-> t : ℕ;  ht : t ∈ range n;  q : Space → ℝ;  this : Tempered q  ⊢ Integrable (fun x => c t * (q x * (f x * g x))) volume -/ fun_prop]
  --> ⊢ ∑ i ∈ range n, ∫ (a_1 : Space), c i * (gs (a i) (vec (C i)) a_1 * (f a_1 * g a_1)) = …
  exact sum_congr rfl fun t ht => by rw [integral_const_mul, e t (mem_range.1 ht)]; /-> t : ℕ;  ht : t ∈ range n  ⊢ c t * (rtpi ^ 3 * v t) = rtpi ^ 3 * (c t * v t) -/ ring
def TS (T : ℝ → ℝ → ℝ → ℝ → ℝ → ℝ → ℝ) (n : ℕ) (c e : ℕ → ℝ) (C : ℕ → ℕ → ℝ) (a : ℝ) (A : ℕ → ℝ) (b : ℝ) (B : ℕ → ℝ) :=
  rtpi ^ 3 * ∑ t ∈ range n, c t * T a b (e t) (∑ k ∈ range 3, (A k - B k) ^ 2) (∑ k ∈ range 3, (A k - C t k) ^ 2) (∑ k ∈ range 3, (B k - C t k) ^ 2)
lemma triS {n e a b} (c C) (h : ∀ t < n, 0 ≤ e t) (ha : 0 < a) (hb : 0 < b) (A B) :
    B2 (GS n c e C) (gs a (vec A)) (gs b (vec B)) = TS tri0 n c e C a A b B ∧ B2 (GS n c e C) (gs a (vec A)) (ls b (vec B)) = TS tri1 n c e C a A b B ∧
    B2 (GS n c e C) (ls a (vec A)) (ls b (vec B)) = TS tri2 n c e C a A b B := by
  have T t (ht : t < n) := tri (a := a) (b := b) (c := e t) (by linarith [h t ht]) (vec A) (vec B) (vec (C t))
  simp only [vsq] at T
  exact ⟨B2_GS h (gs_t ha _) (gs_t hb _) fun t h => (T t h).1, B2_GS h (gs_t ha _) (ls_t hb _) fun t h => (T t h).2.1, B2_GS h (ls_t ha _) (ls_t hb _) fun t h => (T t h).2.2⟩
def LC (n : ℕ) (c : ℕ → ℝ) (f : ℕ → Space → ℝ) (x : Space) := ∑ i ∈ range n, c i * f i x
lemma LC_t {n f} (c) (h : ∀ i < n, Trial (f i)) : Trial (LC n c f) := .sum _ fun i hi => (h i (mem_range.1 hi)).const_mul _
lemma LC_i {n f g} (c) (h : ∀ i < n, Trial (f i)) (hg : Tempered g) : ∫ x, LC n c f x * g x = ∑ i ∈ range n, c i * ∫ x, f i x * g x := by
  simp only [LC, sum_mul, mul_assoc, ← integral_const_mul]
  --> ⊢ ∫ (x : Space), ∑ x_1 ∈ range n, c x_1 * (f x_1 x * g x) = ∑ x ∈ range n, ∫ (a : Space), c x * (f x a * g a)
  exact integral_finsetSum _ fun i hi => (((h i (mem_range.1 hi)).mul_tempered hg).const_mul _).integrable
def bf (n m : ℕ) (M : ℕ → ℕ → ℝ) (a b : ℕ → ℝ) := ∑ i ∈ range n, a i * ∑ j ∈ range m, M i j * b j
lemma B2_LC {n m F f g M} (hF : Tempered F) (hf : ∀ i < n, Trial (f i)) (hg : ∀ i < m, Trial (g i)) (e : ∀ i < n, ∀ j < m, B2 F (f i) (g j) = M i j) (a b) :
    B2 F (LC n a f) (LC m b g) = bf n m M a b := by
  simp only [B2, mul_left_comm (F _)]; rw [LC_i _ hf (hF.mul (LC_t b hg).tempered)]
  --> ⊢ ∑ i ∈ range n, a i * ∫ (x : Space), f i x * (F x * LC m b g x) = bf n m M a b
  refine sum_congr rfl fun i hi => congrArg _ ?_
  --> i : ℕ;  hi : i ∈ range n  ⊢ ∫ (x : Space), f i x * (F x * LC m b g x) = ∑ j ∈ range m, M i j * b j
  rw [mem_range] at hi
  --> hi : i < n
  simp only [← mul_assoc, mul_comm _ (LC _ _ _ _)]; simp only [mul_assoc]
  --> ⊢ ∫ (x : Space), LC m b g x * (f i x * F x) = ∑ j ∈ range m, M i j * b j
  rw [LC_i _ hg ((hf i hi).tempered.mul hF)]
  --> ⊢ ∑ i_1 ∈ range m, b i_1 * ∫ (x : Space), g i_1 x * (f i x * F x) = ∑ j ∈ range m, M i j * b j
  refine sum_congr rfl fun j hj => ?_
  --> j : ℕ;  hj : j ∈ range m  ⊢ b j * ∫ (x : Space), g j x * (f i x * F x) = M i j * b j
  rw [← e i hi j (mem_range.1 hj), mul_comm, B2]; congr 2; funext x; /-> x : Space  ⊢ g j x * (f i x * F x) = F x * (f i x * g j x) -/ ring
lemma greenLC {n f} {a : ℕ → ℝ} (h : ∀ i < n, 0 < a i) (c) (C : ℕ → Space) (hf : Trial f) :
    ∫ x, ∑ k, pd (unit k) (LC n c fun i => gs (a i) (C i)) x * pd (unit k) f x = - ∫ x, LC n c (fun i => ls (a i) (C i)) x * f x := by
  rw [LC_i _ (fun i hi => ls_t (h i hi) _) hf.tempered, ← sum_neg_distrib]
  --> ⊢ … = ∑ x ∈ range n, -(c x * ∫ (x_1 : Space), ls (a x) (C x) x_1 * f x_1)
  unfold LC; simp (disch := fun_prop) only [pd_sum, pd_const_mul, sum_mul]
  --> ⊢ ∫ (x : Space), ∑ x_1, ∑ i ∈ range n, c i * pd (unit x_1) (gs (a i) (C i)) x * pd (unit x_1) f x = …
  simp only [sum_comm (s := (univ : Finset (Fin 3))), mul_assoc, ← mul_sum]
  --> ⊢ ∫ (x : Space), ∑ x_1 ∈ range n, c x_1 * ∑ i, pd (unit i) (gs (a x_1) (C x_1)) x * pd (unit i) f x = …
  rw [integral_finsetSum _ fun i hi => by have := gs_t (h i (mem_range.1 hi)) (C i); generalize gs _ _ = q at *; /-> i : ℕ;  hi : i ∈ range n;  q : Space → ℝ;  this : Trial q  ⊢ Integrable (fun x => c i * ∑ i, pd (unit i) q x * pd (unit i) f x) volume -/ fun_prop]
  --> ⊢ ∑ i ∈ range n, ∫ (a_1 : Space), c i * ∑ i_1, pd (unit i_1) (gs (a i) (C i)) a_1 * pd (unit i_1) f a_1 = …
  exact sum_congr rfl fun i hi => by rw [integral_const_mul, green (h i (mem_range.1 hi)) _ hf]; /-> i : ℕ;  hi : i ∈ range n  ⊢ c i * -∫ (x : Space), ls (a i) (C i) x * f x = -(c i * ∫ (x : Space), ls (a i) (C i) x * f x) -/ ring
lemma poin {a f} (h : 0 < a) (C) (hf : Trial f) : 2 * a * (∫ x, gs a C x * f x ^ 2) - 2 * a * √(a / π) ^ 3 * (∫ x, gs a C x * f x) ^ 2 ≤ ∫ x, gs a C x * gradSq f x := by
  have := gaussian_poincare h C 1 hf
  --> this : (2 * a * ↑1 * ∫ (x : Space), rexp (-a * ‖x - C‖ ^ 2) * f x ^ 2) - ∑ m ∈ shellsBelow 1, 2 * a * (↑1 - ↑(m 0) - ↑(m 1) - ↑(m 2)) * (∫ (x : Space), oscillatorState (fun x => a) C m x * rexp (-(a / 2) * ‖x - C‖ ^ 2) * f x) ^ 2 ≤ ∫ (x : Space), rexp (-a * ‖x - C‖ ^ 2) * gradSq f x
  have e x : oscillatorState (fun _ => a) C ![0,0,0] x * exp (-(a/2) * ‖x-C‖^2) = √√(a/π) ^ 3 * gs a C x := by
    have : gs a C x = exp (-(a/2) * ‖x-C‖^2) * exp (-(a/2) * ‖x-C‖^2) := by rw [gs, ← exp_add]; congr 1; /-> ⊢ -a * ‖x - C‖ ^ 2 = -(a / 2) * ‖x - C‖ ^ 2 + -(a / 2) * ‖x - C‖ ^ 2 -/ ring
    rw [this]; simp only [nsq, mul_add, exp_add]; simp [oscillatorState, Fin.prod_univ_three, oscillatorMode]; ring
  --> e : ∀ (x : Space), oscillatorState (fun x => a) C ![0, 0, 0] x * rexp (-(a / 2) * ‖x - C‖ ^ 2) = √√(a / π) ^ 3 * gs a C x
  rw [sum_shellsBelow] at this
  --> this : … - ∑ i ∈ range 1, ∑ j ∈ range (1 - i), ∑ k ∈ range (1 - i - j), 2 * a * (↑1 - ↑(![i, j, k] 0) - ↑(![i, j, k] 1) - ↑(![i, j, k] 2)) * (∫ (x : Space), oscillatorState (fun x => a) C ![i, j, k] x * rexp (-(a / 2) * ‖x - C‖ ^ 2) * f x) ^ 2 ≤ …
  simp only [sum_range_one, Nat.sub_zero, e, mul_assoc (_ ^ 3), integral_const_mul] at this
  --> this : … - 2 * a * (↑1 - ↑(![0, 0, 0] 0) - ↑(![0, 0, 0] 1) - ↑(![0, 0, 0] 2)) * (√√(a / π) ^ 3 * ∫ (a_1 : Space), gs a C a_1 * f a_1) ^ 2 ≤ …
  rw [mul_pow, pow_right_comm, sq_sqrt (sqrt_nonneg _)] at this
  --> this : … - … * (√(a / π) ^ 3 * (∫ (a_1 : Space), gs a C a_1 * f a_1) ^ 2) ≤ …
  simpa [gs, mul_assoc] using this
lemma nuc_eq : nuclei = nucleiOf 6 nz nx := rfl
lemma Vn_eq (x) : Vn x = ∑ a ∈ range 6, nz a * (1 / ‖x - vec (nx a)‖) := by rw [Vn, nuc_eq, sum_nucleiOf]; /-> ⊢ ∑ a ∈ range 6, (nz a, !₂[nx a 0, nx a 1, nx a 2]).1 / ‖x - (nz a, !₂[nx a 0, nx a 1, nx a 2]).2‖ = … -/ simp only [mul_one_div, vec]
lemma nz0 (a) : 0 ≤ nz a := by unfold nz; /-> ⊢ 0 ≤ if a = 0 then 6 else if a = 1 then 6 else if a = 2 then 7 else if a = 3 then 8 else 1 -/ positivity
def Hs (x : Space) := ∑ a ∈ range 6, nz a * (1 / ‖x - vec (nx a)‖ ^ 2)
@[fun_prop] lemma Hs_w : Weight Hs := by unfold Hs; /-> ⊢ Weight fun x => ∑ a ∈ range 6, nz a * (1 / ‖x - vec (nx a)‖ ^ 2) -/ fun_prop
lemma hardyS {f} (hf : Trial f) : ∫ x, Hs x * f x ^ 2 ≤ 116 * ∫ x, gradSq f x := by
  have F {g} (hg : Trial g) : form₁ (fun x => -1/232 * Hs x) g g = (∫ x, gradSq g x) / 2 + -1/232 * ∫ x, Hs x * g x ^ 2 := by
    rw [form₁_self (by fun_prop) hg]; /-> ⊢ (∫ (x : Space), gradSq g x) / 2 + ∫ (x : Space), -1 / 232 * Hs x * g x ^ 2 = … -/ simp only [mul_assoc, integral_const_mul]
  have := hf.le_form₁ (v := fun x => -1/232 * Hs x) (s := (∅ : Finset ℕ)) (u := 0) (c := 0) (e := 0) (by fun_prop) (by simp) fun g hg => by
    --> g : Space → ℝ;  hg : Test g
    --> ⊢ (0 * ∫ (x : Space), g x ^ 2) - ∑ a ∈ ∅, 0 a * (∫ (x : Space), 0 a x * g x) ^ 2 ≤ form₁ (fun x => -1 / 232 * Hs x) g g
    rw [F hg.trial]; simp only [Hs, sum_mul, mul_assoc, sum_empty]
    --> ⊢ (0 * ∫ (x : Space), g x ^ 2) - 0 ≤ (∫ (x : Space), gradSq g x) / 2 + -1 / 232 * ∫ (x : Space), ∑ x_1 ∈ range 6, nz x_1 * (1 / ‖x - vec (nx x_1)‖ ^ 2 * g x ^ 2)
    rw [integral_finsetSum _ (by intros; fun_prop)]; simp only [integral_const_mul]
    --> ⊢ (0 * ∫ (x : Space), g x ^ 2) - 0 ≤ (∫ (x : Space), gradSq g x) / 2 + -1 / 232 * ∑ x ∈ range 6, nz x * ∫ (a : Space), 1 / ‖a - vec (nx x)‖ ^ 2 * g a ^ 2
    have := sum_le_sum (s := range 6) fun a _ => mul_le_mul_of_nonneg_left (hardy hg (vec (nx a))) (nz0 a)
    --> this : ∑ i ∈ range 6, nz i * ∫ (x : Space), 1 / ‖x - vec (nx i)‖ ^ 2 * g x ^ 2 ≤ ∑ i ∈ range 6, nz i * (4 * ∫ (x : Space), gradSq g x)
    rw [← sum_mul, show ∑ a ∈ range 6, nz a = 29 by norm_num [sum_range_succ, nz]] at this; /-> this : ∑ i ∈ range 6, nz i * ∫ (x : Space), 1 / ‖x - vec (nx i)‖ ^ 2 * g x ^ 2 ≤ 29 * (4 * ∫ (x : Space), gradSq g x) -/ linarith
  --> this : (0 * ∫ (x : Space), f x ^ 2) - ∑ a ∈ ∅, 0 a * (∫ (x : Space), 0 a x * f x) ^ 2 ≤ form₁ (fun x => -1 / 232 * Hs x) f f
  rw [F hf, sum_empty] at this; /-> this : (0 * ∫ (x : Space), f x ^ 2) - 0 ≤ (∫ (x : Space), gradSq f x) / 2 + -1 / 232 * ∫ (x : Space), Hs x * f x ^ 2 -/ linarith
lemma poinS {n t a C f} {m : ℝ} (h : ∀ j < n, 0 < a j ∧ 0 ≤ t j) (hm : ∀ x, GS n t a C x ≤ m) (hf : Trial f) :
    (∫ x, GS n (fun j => 2 * a j * t j) a C x * f x ^ 2) - ∑ j ∈ range n, 2 * a j * t j * √(a j / π) ^ 3 * (∫ x, gs (a j) (vec (C j)) x * f x) ^ 2 ≤ m * ∫ x, gradSq f x := by
  have T := GS_m (c := t) (C := C) fun j hj => (h j hj).1.le
  --> T : Tempered (GS n t a C)
  rw [← integral_const_mul]
  --> ⊢ … ≤ ∫ (a : Space), m * gradSq f a
  refine le_trans ?_ (integral_mono (f := fun x => GS n t a C x * gradSq f x) ((Rapid.gradSq hf).slow_mul T.slow).integrable (by fun_prop) fun x => mul_le_mul_of_nonneg_right (hm x) (by unfold gradSq; /-> x : Space  ⊢ 0 ≤ ∑ k, pd (unit k) f x ^ 2 -/ positivity))
  --> ⊢ … ≤ ∫ (x : Space), GS n t a C x * gradSq f x
  have g j (hj : j ∈ range n) := gs_t (h j (mem_range.1 hj)).1 (vec (C j))
  --> g : ∀ j ∈ range n, Trial (gs (a j) (vec (C j)))
  simp only [GS, sum_mul, mul_assoc _ (gs _ _ _)]
  --> ⊢ (∫ (x : Space), ∑ x_1 ∈ range n, 2 * a x_1 * t x_1 * (gs (a x_1) (vec (C x_1)) x * f x ^ 2)) - … ≤ ∫ (x : Space), ∑ x_1 ∈ range n, t x_1 * (gs (a x_1) (vec (C x_1)) x * gradSq f x)
  rw [integral_finsetSum _ fun j hj => (((hf.rapid.pow 2).slow_mul (g j hj).slow).const_mul _).integrable, integral_finsetSum _ fun j hj => (((Rapid.gradSq hf).slow_mul (g j hj).slow).const_mul _).integrable, ← sum_sub_distrib]
  --> ⊢ ∑ x ∈ range n, ((∫ (a_1 : Space), 2 * a x * t x * (gs (a x) (vec (C x)) a_1 * f a_1 ^ 2)) - 2 * a x * t x * √(a x / π) ^ 3 * (∫ (x_1 : Space), gs (a x) (vec (C x)) x_1 * f x_1) ^ 2) ≤ ∑ i ∈ range n, ∫ (a_1 : Space), t i * (gs (a i) (vec (C i)) a_1 * gradSq f a_1)
  refine sum_le_sum fun j hj => ?_
  --> j : ℕ;  hj : j ∈ range n
  --> ⊢ (∫ (a_1 : Space), 2 * a j * t j * (gs (a j) (vec (C j)) a_1 * f a_1 ^ 2)) - 2 * a j * t j * √(a j / π) ^ 3 * (∫ (x : Space), gs (a j) (vec (C j)) x * f x) ^ 2 ≤ ∫ (a_1 : Space), t j * (gs (a j) (vec (C j)) a_1 * gradSq f a_1)
  obtain ⟨p, q⟩ := h j (mem_range.1 hj)
  --> p : 0 < a j;  q : 0 ≤ t j
  simp only [integral_const_mul]
  --> ⊢ (2 * a j * t j * ∫ (a_1 : Space), gs (a j) (vec (C j)) a_1 * f a_1 ^ 2) - … ≤ t j * ∫ (a_1 : Space), gs (a j) (vec (C j)) a_1 * gradSq f a_1
  linarith [mul_le_mul_of_nonneg_left (poin p (vec (C j)) hf) q]
lemma core {v φ l h A Vt Vd B C Λ U : Space → ℝ} {τ R : ℝ} (hτ : τ = 0.49998608) (tv : Trial v) (tφ : Trial φ) (tl : Trial l) (th : Trial h)
    (dv : Differentiable ℝ v) (dφ : Differentiable ℝ φ) (mA : Tempered A) (mt : Tempered Vt) (md : Tempered Vd) (mB : Tempered B) (mC : Tempered C) (mΛ : Tempered Λ) (wU : Weight U)
    (gr : ∀ f, Trial f → ∫ x, ∑ k, pd (unit k) φ x * pd (unit k) f x = - ∫ x, l x * f x)
    (po : (∫ x, Λ x * (v x - φ x) ^ 2) - R ≤ 0.43038 * ∫ x, gradSq (fun x => v x - φ x) x)
    (hV : ∀ᵐ x, Vn x ≤ Vt x + Vd x / 2 + 0.00000012 * Hs x ∧ 0 ≤ Vd x ∧ Vd x ≤ 0.0006 * Hs x)
    (pw : ∀ x e f H, 0 ≤ Λ x * e ^ 2 - (U x + Vt x) * (f + e) ^ 2 - 2 * H * e + (A x + Vt x) * f ^ 2 + 2 * B x * f * H + C x * H ^ 2) :
    2 * (∫ x, h x * v x) - R - (τ * B2 (fun _ => 1) φ l + B2 A φ φ + B2 Vt φ φ + B2 Vd φ φ + 2 * τ * B2 B φ l + τ ^ 2 * B2 C l l)
      - 2 * (B2 (fun _ => 1) h φ + B2 B h φ + τ * B2 C h l) - B2 C h h ≤ (∫ x, gradSq v x) / 2 - ∫ x, (U x + Vn x) * v x ^ 2 := by
  have te := tv.sub tφ
  --> te : Trial fun x => v x - φ x
  have k : ∫ x, gradSq (fun x => v x - φ x) x = ∫ x, (gradSq v x - 2 * ∑ k, pd (unit k) φ x * pd (unit k) v x + ∑ k, pd (unit k) φ x * pd (unit k) φ x) := by
    congr 1; funext x; simp only [gradSq, pd_sub (dv _) (dφ _), Fin.sum_univ_three]; ring
  rw [integral_add (by fun_prop) (by fun_prop), integral_sub (by fun_prop) (by fun_prop), integral_const_mul, gr _ tv, gr _ tφ] at k
  --> k : … = ((∫ (a : Space), gradSq v a) - 2 * -∫ (x : Space), l x * v x) + -∫ (x : Space), l x * φ x
  have m : 0 ≤ ∫ x, (Λ x * (v x - φ x) ^ 2 + 0.00000012 * (Hs x * v x ^ 2) + 0.0006 * (Hs x * (v x - φ x) ^ 2) - (U x + Vn x) * v x ^ 2 - 2 * (h x * v x) - 2 * τ * (l x * v x) + 2 * τ * (l x * φ x) + 2 * (h x * φ x)
      + A x * (φ x * φ x) + Vt x * (φ x * φ x) + Vd x * (φ x * φ x) + 2 * τ * (B x * (φ x * l x)) + τ ^ 2 * (C x * (l x * l x)) + 2 * (B x * (h x * φ x)) + 2 * τ * (C x * (h x * l x)) + C x * (h x * h x)) := by
    refine integral_nonneg_of_ae (hV.mono fun x ⟨a, b, c⟩ => ?_)
    --> x : Space;  x✝ : Vn x ≤ Vt x + Vd x / 2 + 12e-8 * Hs x ∧ 0 ≤ Vd x ∧ Vd x ≤ 6e-4 * Hs x
    --> a : Vn x ≤ Vt x + Vd x / 2 + 12e-8 * Hs x;  b : 0 ≤ Vd x;  c : Vd x ≤ 6e-4 * Hs x
    --> ⊢ 0 x ≤ (fun x => …) x
    simp only [Pi.zero_apply]
    --> ⊢ 0 ≤ Λ x * (v x - φ x) ^ 2 + 12e-8 * (Hs x * v x ^ 2) + 6e-4 * (Hs x * (v x - φ x) ^ 2) - (U x + Vn x) * v x ^ 2 - 2 * (h x * v x) - 2 * τ * (l x * v x) + 2 * τ * (l x * φ x) + 2 * (h x * φ x) + A x * (φ x * φ x) + Vt x * (φ x * φ x) + Vd x * (φ x * φ x) + 2 * τ * (B x * (φ x * l x)) + τ ^ 2 * (C x * (l x * l x)) + 2 * (B x * (h x * φ x)) + 2 * τ * (C x * (h x * l x)) + C x * (h x * h x)
    linear_combination pw x (v x - φ x) (φ x) (τ * l x + h x) + v x ^ 2 * a + (v x - 2 * φ x) ^ 2 / 2 * b + (v x - φ x) ^ 2 * c
  simp (disch := fun_prop) only [integral_add, integral_sub, integral_const_mul] at m
  have : 0 ≤ ∫ x, gradSq (fun x => v x - φ x) x := integral_nonneg fun x => by unfold gradSq; /-> x : Space  ⊢ 0 x ≤ ∑ k, pd (unit k) (fun x => v x - φ x) x ^ 2 -/ positivity
  simp only [B2, one_mul, mul_comm (l _) (φ _)] at *
  --> k : … = … + -∫ (x : Space), φ x * l x
  --> ⊢ (2 * ∫ (x : Space), h x * v x) - R - ((((((τ * ∫ (x : Space), φ x * l x) + ∫ (x : Space), A x * (φ x * φ x)) + ∫ (x : Space), Vt x * (φ x * φ x)) + ∫ (x : Space), Vd x * (φ x * φ x)) + 2 * τ * ∫ (x : Space), B x * (φ x * l x)) + τ ^ 2 * ∫ (x : Space), C x * (l x * l x)) - 2 * (((∫ (x : Space), h x * φ x) + ∫ (x : Space), B x * (h x * φ x)) + τ * ∫ (x : Space), C x * (h x * l x)) - ∫ (x : Space), C x * (h x * h x) ≤ …
  subst hτ; /-> ⊢ (2 * ∫ (x : Space), h x * v x) - R - ((((((0.49998608 * ∫ (x : Space), φ x * l x) + ∫ (x : Space), A x * (φ x * φ x)) + ∫ (x : Space), Vt x * (φ x * φ x)) + ∫ (x : Space), Vd x * (φ x * φ x)) + 2 * 0.49998608 * ∫ (x : Space), B x * (φ x * l x)) + 0.49998608 ^ 2 * ∫ (x : Space), C x * (l x * l x)) - 2 * (… + 0.49998608 * ∫ (x : Space), C x * (h x * l x)) - ∫ (x : Space), C x * (h x * h x) ≤ … -/ linarith [hardyS tv, hardyS te]
lemma toOne {a U u : Space → ℝ} (sa : Differentiable ℝ a) (p : ∀ x, 0 < a x) (hu : Test u) (x) :
    one a U u x = gradSq (fun x => √(a x) * u x) x / 2 - (gradSq a x / (8 * a x) - U x) * u x ^ 2 := by
  have := p x
  --> this : 0 < a x
  simp only [one, gradSq, pd_mul ((sa x).sqrt this.ne') (hu.differentiable x), pd_comp (hasDerivAt_sqrt this.ne') (sa x), Fin.sum_univ_three]
  have s := sq_sqrt this.le; have q := sqrt_pos.2 this
  --> s : √(a x) ^ 2 = a x;  q : 0 < √(a x)  ⊢ (long)
  generalize √(a x) = r at *; rw [← s]; field_simp; /-> r : ℝ;  s : r ^ 2 = a x;  q : 0 < r  ⊢ (long) -/ ring
end W
end
end

-- Module HF
def HF.Facts : Prop :=
  (∀ «p» : ℕ, «p» < (Numerics.«hn») → ((0 : ℝ) < (Numerics.«ha» «p»))) ∧
  (∀ «s» : ℕ, «s» < (2 : ℕ) → (∀ «i» : ℕ, «i» < ((15 : ℕ) - «s») → ((0 : ℝ) < (Numerics.«hW» «s» «i» «i»)))) ∧
  ((((∑ «p» ∈ Finset.range (Numerics.«hn»), (∑ «q» ∈ Finset.range (Numerics.«hn»), (((Numerics.«hD» (0 : ℕ) «p» «q») + (Numerics.«hD» (1 : ℕ) «p» «q»)) * (Numerics.«hh» «p» «q»)))) + ((∑ «p» ∈ Finset.range (Numerics.«hn»), (∑ «q» ∈ Finset.range («p» + (1 : ℕ)), (Numerics.«hJ» «p» «q»))) / (2 : ℝ)))) ≤ (-(299.744 : ℝ))) ∧
  True
section
noncomputable section
namespace W
open QM Finset Numerics Real
lemma half (n) (f : ℕ → ℕ → ℝ) : ∑ p ∈ range n, ∑ q ∈ range n, f p q = ∑ p ∈ range n, ∑ q ∈ range (p+1), if p = q then f p q else f p q + f q p := …  -- left out, as it's much like another proof
theorem hf (F : HF.Facts) : En 29 ≤ nuclearRepulsion nuclei + -299.744 := by
  obtain ⟨f1, f2, f3, -⟩ := F
  --> f1 : ∀ p < hn, 0 < ha p;  f2 : ∀ s < 2, ∀ i < 15 - s, 0 < hW s i i
  --> f3 : ∑ p ∈ range hn, ∑ q ∈ range hn, (hD 0 p q + hD 1 p q) * hh p q + (∑ p ∈ range hn, ∑ q ∈ range (p + 1), hJ p q) / 2 ≤ -299.744
  let b (p : ℕ) : Orbital := gto (ha p) (vec (hc p)) 0
  have tb p (h : p < hn) : Trial (b p) := by simp only [b, ← gs_gto]; /-> ⊢ Trial (gs (ha p) (vec (hc p))) -/ exact gs_t (f1 p h) _
  have pp {p q} (h : p < hn) (k : q < hn) := add_pos (f1 p h) (f1 q k)
  --> pp : ∀ {p q : ℕ}, p < hn → q < hn → 0 < ha p + ha q
  have O s (h : s < 2) := orbitals_of_gramSchmidt (n := 15 - s) (U := hU s) tb hS (hC s) (hW s)
    (fun p h q k => by rw [gto_overlap (pp h k)]; simp [hS, prod_range_succ, Fin.prod_univ_three, vec]) (fun j _ i _ => by rw [hW]) (fun i p => by rw [hU]) (f2 s h)
  --> O : ∀ s < 2, Orbitals (15 - s) (combine hn b (hU s))
  obtain ⟨t, p, n⟩ := occupy_spec (N := 29) (O 0 (by simp)) (O 1 (by simp)) rfl
  --> t : Trial (occupy 29 (15 - 0) (combine hn b (hU 0)) (combine hn b (hU 1)))
  --> p : Pauli (15 - 0) (occupy 29 (15 - 0) (combine hn b (hU 0)) (combine hn b (hU 1)))
  --> n : ∫ (x : Config 29), occupy 29 (15 - 0) (combine hn b (hU 0)) (combine hn b (hU 1)) x ^ 2 = 1
  have e := (elements_molecule 29 15 nuclei).density (up := 15 - 0) (P := hD 0) (Q := hD 1) tb (O 0 (by simp)) (O 1 (by simp)) rfl (fun _ _ => rfl) (fun _ _ => rfl)
  refine (regular_molecule 29 15 nuclei).groundEnergy_le ((smoothable_pauli 15).admits t p) (by rw [n]; simp) ?_
  --> ⊢ (molecule 29 15 nuclei).energy (occupy 29 (15 - 0) (combine hn b (hU 0)) (combine hn b (hU 1))) ≤ (nuclearRepulsion nuclei + -299.744) * ∫ (x : Config 29), occupy 29 (15 - 0) (combine hn b (hU 0)) (combine hn b (hU 1)) x ^ 2
  rw [n, mul_one, ← form_self, e, add_assoc]
  refine add_le_add le_rfl (le_of_eq_of_le (congrArg₂ _ ?_ (congrArg (· / (2:ℝ)) ?_)) f3)
  --> ⊢ ∑ p ∈ range hn, ∑ q ∈ range hn, (hD 0 p q + hD 1 p q) * form₁ (fun y => -(List.map (fun n => n.1 / ‖y - n.2‖) nuclei).sum) (b p) (b q) = ∑ p ∈ range hn, ∑ q ∈ range hn, (hD 0 p q + hD 1 p q) * hh p q
  · refine sum_congr rfl fun p h => sum_congr rfl fun q k => congrArg _ ?_
    --> p : ℕ;  h : p ∈ range hn;  q : ℕ;  k : q ∈ range hn
    --> ⊢ form₁ (fun y => -(List.map (fun n => n.1 / ‖y - n.2‖) nuclei).sum) (b p) (b q) = hh p q
    rw [mem_range] at h k
    --> h : p < hn;  k : q < hn
    change form₁ (fun y => - Vn y) _ _ = _
    --> ⊢ form₁ (fun y => -Vn y) (b p) (b q) = hh p q
    rw [form₁_eq (by fun_prop) (tb p h) (tb q k), hh, sub_eq_add_neg]
    --> ⊢ ∑ k, (∫ (x : Space), pd (unit k) (b p) x * pd (unit k) (b q) x) / 2 + ∫ (x : Space), -Vn x * (b p x * b q x) = ∑ k ∈ range 3, (∏ j ∈ range 3, if j = k then qm_slopes (ha p) (hc p j) 0 (ha q) (hc q j) 0 else qm_overlap (ha p) (hc p j) 0 (ha q) (hc q j) 0) / 2 + -∑ a ∈ range 6, nz a * (2 * π / (ha p + ha q) * hK p q * boys 0 ((ha p + ha q) * ∑ k ∈ range 3, (hP p q k - nx a k) ^ 2))
    congr 1
    --> ⊢ ∑ k, (∫ (x : Space), pd (unit k) (b p) x * pd (unit k) (b q) x) / 2 = ∑ k ∈ range 3, (∏ j ∈ range 3, if j = k then qm_slopes (ha p) (hc p j) 0 (ha q) (hc q j) 0 else qm_overlap (ha p) (hc p j) 0 (ha q) (hc q j) 0) / 2
    · simp only [b, gto_slopes (pp h k)]; /-> ⊢ ∑ x, (∏ x_1, if x_1 = x then qm_slopes (ha p) ((vec (hc p)).ofLp x_1) (0 x_1) (ha q) ((vec (hc q)).ofLp x_1) (0 x_1) else qm_overlap (ha p) ((vec (hc p)).ofLp x_1) (0 x_1) (ha q) ((vec (hc q)).ofLp x_1) (0 x_1)) / 2 = … -/ simp [prod_range_succ, sum_range_succ, Fin.prod_univ_three, Fin.sum_univ_three, vec]
    --> ⊢ ∫ (x : Space), -Vn x * (b p x * b q x) = -∑ a ∈ range 6, nz a * (2 * π / (ha p + ha q) * hK p q * boys 0 ((ha p + ha q) * ∑ k ∈ range 3, (hP p q k - nx a k) ^ 2))
    · simp only [neg_mul, integral_neg, Vn_eq, sum_mul, mul_assoc (nz _)]
      --> ⊢ -∫ (a : Space), ∑ x ∈ range 6, nz x * (1 / ‖a - vec (nx x)‖ * (b p a * b q a)) = …
      rw [integral_finsetSum _ fun a _ => ((Weight.mul_rapid (by fun_prop) ((tb p h).rapid.mul_slow (tb q k).slow)).const_mul _).integrable]
      --> ⊢ -∑ i ∈ range 6, ∫ (a : Space), nz i * (1 / ‖a - vec (nx i)‖ * (b p a * b q a)) = …
      refine congrArg _ (sum_congr rfl fun a _ => ?_)
      --> a : ℕ;  x✝ : a ∈ range 6
      --> ⊢ ∫ (a_1 : Space), nz a * (1 / ‖a_1 - vec (nx a)‖ * (b p a_1 * b q a_1)) = …
      rw [integral_const_mul, gto_coulomb (pp h k)]; congr 1
      --> ⊢ (2 * π / (ha p + ha q) * hermiteSum (ha p) (vec (hc p)) 0 (ha q) (vec (hc q)) 0 fun t => hermiteCoulomb 0 (ha p + ha q) t (productCentre (ha p) (vec (hc p)) (ha q) (vec (hc q)) - vec (nx a))) = 2 * π / (ha p + ha q) * hK p q * …
      simp [hermiteSum, hermiteCoulomb_zero, productCentre, vec, hK, hP, prod_range_succ, sum_range_succ, mul_assoc]
  --> ⊢ ∑ p ∈ range hn, ∑ q ∈ range hn, ∑ r ∈ range hn, ∑ s ∈ range hn, ((hD 0 p q + hD 1 p q) * (hD 0 r s + hD 1 r s) - hD 0 p s * hD 0 q r - hD 1 p s * hD 1 q r) * ∫ (y : Space) (z : Space), (b p * b q) y * (b r * b s) z / ‖y - z‖ = ∑ p ∈ range hn, ∑ q ∈ range (p + 1), hJ p q
  · have G {p q r s} (h : p < hn) (k : q < hn) (l : r < hn) (m : s < hn) : ∫ y, ∫ z, (b p * b q) y * (b r * b s) z / ‖y - z‖ = hG p q r s := by
      simp only [Pi.mul_apply, b]; rw [gto_repulsion (pp h k) (pp l m)]
      simp [hermiteSum, hermiteCoulomb_zero, productCentre, vec, hG, hK, hP, prod_range_succ, sum_range_succ, mul_assoc]
    rw [half]
    refine sum_congr rfl fun p h => sum_congr rfl fun q k => ?_
    --> p : ℕ;  h : p ∈ range hn;  q : ℕ;  k : q ∈ range (p + 1)  ⊢ (long)
    rw [mem_range] at h k
    --> h : p < hn;  k : q < p + 1  ⊢ (long)
    trans ∑ r ∈ range hn, ∑ s ∈ range hn, hY p q r s * ∫ y, ∫ z, (b p * b q) y * (b r * b s) z / ‖y - z‖
    · unfold hY; split_ifs
      --> h✝ : p = q
      --> ⊢ … = ∑ x ∈ range hn, ∑ x_1 ∈ range hn, hX p q x x_1 * ∫ (y : Space) (z : Space), (b p * b q) y * (b x * b x_1) z / ‖y - z‖
      · rfl
      --> h✝ : ¬p = q
      --> ⊢ (∑ r ∈ range hn, …) + ∑ r ∈ range hn, ∑ s ∈ range hn, ((hD 0 q p + hD 1 q p) * (hD 0 r s + hD 1 r s) - hD 0 q s * hD 0 p r - hD 1 q s * hD 1 p r) * ∫ (y : Space) (z : Space), (b q * b p) y * (b r * b s) z / ‖y - z‖ = ∑ x ∈ range hn, ∑ x_1 ∈ range hn, (hX p q x x_1 + hX q p x x_1) * ∫ (y : Space) (z : Space), (b p * b q) y * (b x * b x_1) z / ‖y - z‖
      · simp only [mul_comm (b q) (b p), ← sum_add_distrib, ← add_mul]; /-> ⊢ ∑ x ∈ range hn, ∑ x_1 ∈ range hn, ((hD 0 p q + hD 1 p q) * (hD 0 x x_1 + hD 1 x x_1) - hD 0 p x_1 * hD 0 q x - hD 1 p x_1 * hD 1 q x + ((hD 0 q p + hD 1 q p) * (hD 0 x x_1 + hD 1 x x_1) - hD 0 q x_1 * hD 0 p x - hD 1 q x_1 * hD 1 p x)) * … = ∑ x ∈ range hn, ∑ x_1 ∈ range hn, (hX p q x x_1 + hX q p x x_1) * ∫ (y : Space) (z : Space), (b p * b q) y * (b x * b x_1) z / ‖y - z‖ -/ rfl
    --> ⊢ ∑ r ∈ range hn, ∑ s ∈ range hn, hY p q r s * … = hJ p q
    rw [half, hJ, if_pos (by omega)]
    refine sum_congr rfl fun r l => sum_congr rfl fun s m => ?_
    --> r : ℕ;  l : r ∈ range hn;  s : ℕ;  m : s ∈ range (r + 1)
    --> ⊢ (if r = s then … else (hY p q r s * ∫ (y : Space) (z : Space), (b p * b q) y * (b r * b s) z / ‖y - z‖) + hY p q s r * ∫ (y : Space) (z : Space), (b p * b q) y * (b s * b r) z / ‖y - z‖) = (if r = s then hY p q r s else hY p q r s + hY p q s r) * hG p q r s
    rw [mem_range] at l m
    --> l : r < hn;  m : s < r + 1
    rw [mul_comm (b s) (b r), G h (by omega) l (by omega)]; /-> ⊢ (if r = s then hY p q r s * hG p q r s else hY p q r s * hG p q r s + hY p q s r * hG p q r s) = … -/ split_ifs <;> ring
end W
end
end

-- Module Par
def Par.Facts : Prop :=
  (∀ «t» : ℕ, «t» < (Numerics.«An») → (∀ «k» : ℕ, «k» < (3 : ℕ) → (((|(Numerics.«Ax» «t» «k»)|) ≤ (100 : ℝ)) ∧ (((Numerics.«Ae» «t») = (0 : ℝ)) ∨ (((1 : ℝ) / (30000 : ℝ)) ≤ (Numerics.«Ae» «t»)))))) ∧
  (∀ «t» : ℕ, «t» < (Numerics.«Bn») → (∀ «k» : ℕ, «k» < (3 : ℕ) → … (the rest restates the numerics in Lean)
section
noncomputable section
namespace W
open QM Finset Numerics Real
structure Ok : Prop where
  A : ∀ t < An, ∀ k < 3, okA 0 (Ae t) (Ax t k)
  B : ∀ t < Bn, ∀ k < 3, okA 0 (Be t) (Bx t k)
  C : ∀ t < Cn, ∀ k < 3, okA 0 (Ce t) (Cx t k)
  D : ∀ t < Dn, ∀ k < 3, okA 0 (De t) (Dx t k)
  P : ∀ t < Pn, ∀ k < 3, okA 0 (Pe t) (Px t k)
  V : ∀ t < Vn_, ∀ k < 3, okA 0 (Ve t) (Vx t k)
  p : ∀ t < pn, pe t = 0 ∨ 1/30000 ≤ pe t
  s : ∀ t < sn, se t = 0 ∨ 1/30000 ≤ se t
  k : ∀ l < 7, ∀ e < kn l, 1/30000 ≤ ke e
  y : ∀ l < 7, ∀ m < 2*l+1, 0 ≤ yw l m
  n : ∀ a < 4, ∀ k < 3, |nx a k| ≤ 100
  kap : 0 < kap
lemma ok (h : Par.Facts) : Ok := by
  obtain ⟨a, b, c, d, e, f, g, h, i, j, k, l, -⟩ := h
  --> a : ∀ t < An, ∀ k < 3, |Ax t k| ≤ 100 ∧ (Ae t = 0 ∨ 1 / 30000 ≤ Ae t)
  --> b : ∀ t < Bn, ∀ k < 3, |Bx t k| ≤ 100 ∧ (Be t = 0 ∨ 1 / 30000 ≤ Be t)
  --> c : ∀ t < Cn, ∀ k < 3, |Cx t k| ≤ 100 ∧ (Ce t = 0 ∨ 1 / 30000 ≤ Ce t)
  --> d : ∀ t < Dn, ∀ k < 3, |Dx t k| ≤ 100 ∧ (De t = 0 ∨ 1 / 30000 ≤ De t)
  --> e : ∀ t < Pn, ∀ k < 3, |Px t k| ≤ 100 ∧ (Pe t = 0 ∨ 1 / 30000 ≤ Pe t)
  --> f : ∀ t < Vn_, ∀ k < 3, |Vx t k| ≤ 100 ∧ (Ve t = 0 ∨ 1 / 30000 ≤ Ve t)
  --> g : ∀ t < pn, pe t = 0 ∨ 1 / 30000 ≤ pe t;  h : ∀ t < sn, se t = 0 ∨ 1 / 30000 ≤ se t
  --> i : ∀ l < 7, ∀ e < kn l, 1 / 30000 ≤ ke e;  j : ∀ l < 7, ∀ m < 2 * l + 1, 0 ≤ yw l m
  --> k : ∀ a < 4, ∀ k < 3, |nx a k| ≤ 100;  l : 0 < kap
  refine ⟨?_, ?_, ?_, ?_, ?_, ?_, g, h, i, j, k, l⟩ <;> simpa only [okA, and_true, Nat.zero_le]
def fA := GS An Ac Ae Ax
def fB := GS Bn Bc Be Bx
def fC := GS Cn Cc Ce Cx
def fD := GS Dn Dc De Dx
def fP := GS Pn Pc Pe Px
def fV := GS Vn_ Vc Ve Vx
def fE := GS En_ Ec Ee Ex
def fL := GS Pn Lc Pe Px
def Rd (n : ℕ) (c e : ℕ → ℝ) (l : ℕ) (r : ℝ) := ∑ t ∈ range n, c t * gl l (e t) r
def Fk (a l k : ℕ) := Rd (kn l) (kR a l k) ke l
def Pl (l : ℕ) (c : ℝ) := ∑ t ∈ range 7, pl l t * gl t 0 c
def Kr (a : ℕ) (r s c : ℝ) := ∑ l ∈ range 7, ∑ k ∈ range (kn l), Fk a l k r * (Fk a l k s * Pl l c)
def Ph (x : Space) := ∑ a ∈ range 4, ∑ e ∈ range pn, pt a e * gs (pe e) (vec (nx a)) x
def Se (x : Space) := ∑ a ∈ range 4, ∑ e ∈ range sn, st a e * gs (se e) (vec (nx a)) x
def Uu (x : Space) := ∑ a ∈ range 4, ∑ l ∈ range 7, ∑ e ∈ range (kn l), ∑ i ∈ range (l+1), ∑ j ∈ range (l-i+1), uc a l e i j * G3 i j (l-i-j) (ke e) (vec (nx a)) x
def Yp (l m : ℕ) (x : Space) := ∑ i ∈ range (l+1), ∑ j ∈ range (l-i+1), yc l m i j * (x 0 ^ i * x 1 ^ j * x 2 ^ (l-i-j))
set_option maxHeartbeats 2000000 in
lemma add0 (x y : Space) : ∑ m ∈ range (2*0+1), yw 0 m * (Yp 0 m x * Yp 0 m y) = ∑ t ∈ range 7, pl 0 t * (x 0 * y 0 + x 1 * y 1 + x 2 * y 2) ^ t * ((x 0^2+x 1^2+x 2^2) * (y 0^2+y 1^2+y 2^2)) ^ ((0-t)/2) := by
  simp only [sum_range_succ, sum_range_zero, Nat.reduceMul, Nat.reduceAdd]
  simp only [Yp, yc, yw, pl, Nat.reduceEqDiff, ↓reduceIte]
  simp [sum_range_succ, yc0_0] <;> ring

-- Left out here: 6 repetitive declarations (add1, add2, add3, …, add6).
lemma addY {l} (h : l < 7) (x y : Space) {c} (e : inner ℝ x y = ‖x‖ * ‖y‖ * c) : ∑ m ∈ range (2*l+1), yw l m * (Yp l m x * Yp l m y) = ‖x‖ ^ l * ‖y‖ ^ l * Pl l c := by
  have a : x 0 * y 0 + x 1 * y 1 + x 2 * y 2 = ‖x‖ * ‖y‖ * c := by rw [← e]; /-> ⊢ x.ofLp 0 * y.ofLp 0 + x.ofLp 1 * y.ofLp 1 + x.ofLp 2 * y.ofLp 2 = inner ℝ x y -/ simp [PiLp.inner_apply, Fin.sum_univ_three, mul_comm]
  have b (x : Space) : x 0^2+x 1^2+x 2^2 = ‖x‖^2 := by simpa using (nsq x 0).symm
  interval_cases l <;> simp only [add0, add1, add2, add3, add4, add5, add6, a, b] <;> simp [Pl, pl, gl, sum_range_succ] <;> ring
def KOK (a : ℕ) (r s c : ℝ) : Prop := 0 < Rd pn (pt a) pe 0 r + Rd pn (pt a) pe 0 s ∧ Kr a r s c ^ 2 * (r^2 + s^2 - 2*r*s*c) < (Rd pn (pt a) pe 0 r + Rd pn (pt a) pe 0 s) ^ 2 ∧ 2 * Kr a r s c < Rd sn (st a) se 0 r + Rd sn (st a) se 0 s
def ft (a l k m : ℕ) (x : Space) := (∑ e ∈ range (kn l), kR a l k e * gs (ke e) (vec (nx a)) x) * Yp l m (x - vec (nx a))
def S4 (f : ℕ → ℕ → ℕ → ℕ → ℝ) := ∑ a ∈ range 4, ∑ l ∈ range 7, ∑ k ∈ range (kn l), ∑ m ∈ range (2*l+1), f a l k m
lemma U_eq (x) : Uu x = S4 fun a l k m => yw l m * kZ a l k m * ft a l k m x := by
  refine sum_congr rfl fun a _ => sum_congr rfl fun l _ => ?_
  --> a : ℕ;  x✝¹ : a ∈ range 4;  l : ℕ;  x✝ : l ∈ range 7
  --> ⊢ ∑ e ∈ range (kn l), ∑ i ∈ range (l + 1), ∑ j ∈ range (l - i + 1), uc a l e i j * G3 i j (l - i - j) (ke e) (vec (nx a)) x = ∑ k ∈ range (kn l), ∑ m ∈ range (2 * l + 1), (fun a l k m => yw l m * kZ a l k m * ft a l k m x) a l k m
  simp only [uc, sum_mul, ft, Yp, G3_eq, ← sum_product' (range (kn l)) (range (2*l+1))]
  simp only [mul_sum, sum_comm (t := range (kn l) ×ˢ range (2*l+1))]
  simp only [PiLp.sub_apply]
  repeat refine sum_congr rfl fun _ _ => ?_
  --> x✝⁷ : ℕ × ℕ;  x✝⁶ : x✝⁷ ∈ range (kn l) ×ˢ range (2 * l + 1);  x✝⁴ : x✝⁵ ∈ range (kn l)
  --> x✝² : x✝³ ∈ range (l + 1);  x✝ : x✝¹ ∈ range (l - x✝³ + 1)  ⊢ (long)
  ring
lemma K_le (H : ∀ a < 4, ∀ r s c, 0 ≤ r → 0 ≤ s → |c| ≤ 1 → KOK a r s c) (x y : Space) :
    (x ≠ y → S4 (fun a l k m => yw l m * (ft a l k m x * ft a l k m y)) ≤ (Ph x + Ph y) / ‖x - y‖) ∧ S4 (fun a l k m => yw l m * (ft a l k m x * ft a l k m y)) ≤ (Se x + Se y) / 2 := by
  have A a (ha : a ∈ range 4) := H a (mem_range.1 ha) ‖x - vec (nx a)‖ ‖y - vec (nx a)‖ _ (norm_nonneg _) (norm_nonneg _) (abs_cos_le_one (InnerProductGeometry.angle (x - vec (nx a)) (y - vec (nx a))))
  --> A : ∀ a ∈ range 4, KOK a ‖x - vec (nx a)‖ ‖y - vec (nx a)‖ (cos (InnerProductGeometry.angle (x - vec (nx a)) (y - vec (nx a))))
  have e (x y : Space) : inner ℝ x y = ‖x‖ * ‖y‖ * cos (InnerProductGeometry.angle x y) := by rw [← InnerProductGeometry.cos_angle_mul_norm_mul_norm]; /-> ⊢ cos (InnerProductGeometry.angle x y) * (‖x‖ * ‖y‖) = ‖x‖ * ‖y‖ * cos (InnerProductGeometry.angle x y) -/ ring
  have R n c e l a x : Rd n c e l ‖x - vec (nx a)‖ = ‖x - vec (nx a)‖ ^ l * ∑ t ∈ range n, c t * gs (e t) (vec (nx a)) x := by simp only [Rd, gl, gs, mul_sum, mul_left_comm]
  have B : S4 (fun a l k m => yw l m * (ft a l k m x * ft a l k m y)) = ∑ a ∈ range 4, Kr a ‖x - vec (nx a)‖ ‖y - vec (nx a)‖ (cos (InnerProductGeometry.angle (x - vec (nx a)) (y - vec (nx a)))) := by
    refine sum_congr rfl fun a _ => sum_congr rfl fun l hl => sum_congr rfl fun k _ => ?_
    --> a : ℕ;  x✝¹ : a ∈ range 4;  l : ℕ;  hl : l ∈ range 7;  k : ℕ;  x✝ : k ∈ range (kn l)
    --> ⊢ ∑ m ∈ range (2 * l + 1), (fun a l k m => …) a l k m = Fk a l k ‖x - vec (nx a)‖ * (Fk a l k ‖y - vec (nx a)‖ * Pl l …)
    simp only [ft, Fk, R, mul_mul_mul_comm _ (Yp _ _ _), mul_left_comm (yw _ _) ((∑ _ ∈ _, _) * _)]
    --> ⊢ ∑ x_1 ∈ range (2 * l + 1), ((∑ e ∈ range (kn l), kR a l k e * gs (ke e) (vec (nx a)) x) * ∑ e ∈ range (kn l), kR a l k e * gs (ke e) (vec (nx a)) y) * (yw l x_1 * (Yp l x_1 (x - vec (nx a)) * Yp l x_1 (y - vec (nx a)))) = (‖x - vec (nx a)‖ ^ l * ∑ e ∈ range (kn l), kR a l k e * gs (ke e) (vec (nx a)) x) * ((‖y - vec (nx a)‖ ^ l * ∑ e ∈ range (kn l), kR a l k e * gs (ke e) (vec (nx a)) y) * …)
    rw [← mul_sum, addY (mem_range.1 hl) _ _ (e _ _)]; /-> ⊢ … * (‖x - vec (nx a)‖ ^ l * ‖y - vec (nx a)‖ ^ l * …) = (‖x - vec (nx a)‖ ^ l * ∑ e ∈ range (kn l), kR a l k e * gs (ke e) (vec (nx a)) x) * ((‖y - vec (nx a)‖ ^ l * ∑ e ∈ range (kn l), kR a l k e * gs (ke e) (vec (nx a)) y) * Pl l (cos (InnerProductGeometry.angle (x - vec (nx a)) (y - vec (nx a))))) -/ ring
  simp only [KOK, R, pow_zero, one_mul] at A
  rw [B, Ph, Ph, Se, Se, ← sum_add_distrib, ← sum_add_distrib, sum_div, sum_div]
  refine ⟨fun n => sum_le_sum fun a ha => ?_, sum_le_sum fun a ha => by linarith [(A a ha).2.2]⟩
  --> n : x ≠ y;  a : ℕ;  ha : a ∈ range 4
  --> ⊢ Kr a ‖x - vec (nx a)‖ ‖y - vec (nx a)‖ (cos (InnerProductGeometry.angle (x - vec (nx a)) (y - vec (nx a)))) ≤ (∑ e ∈ range pn, pt a e * gs (pe e) (vec (nx a)) x + ∑ e ∈ range pn, pt a e * gs (pe e) (vec (nx a)) y) / ‖x - y‖
  rw [le_div_iff₀ (norm_sub_pos_iff.2 n)]
  --> ⊢ … * ‖x - y‖ ≤ … + …
  refine le_of_sq_le_sq (le_of_eq_of_le ?_ (A a ha).2.1.le) (A a ha).1.le
  --> ⊢ (… * ‖x - y‖) ^ 2 = Kr a ‖x - vec (nx a)‖ ‖y - vec (nx a)‖ (cos (InnerProductGeometry.angle (x - vec (nx a)) (y - vec (nx a)))) ^ 2 * (‖x - vec (nx a)‖ ^ 2 + ‖y - vec (nx a)‖ ^ 2 - 2 * ‖x - vec (nx a)‖ * ‖y - vec (nx a)‖ * cos (InnerProductGeometry.angle (x - vec (nx a)) (y - vec (nx a))))
  rw [mul_pow, ← sub_sub_sub_cancel_right x y (vec (nx a)), norm_sub_sq_real (x - _), e]; /-> ⊢ … * (‖x - vec (nx a)‖ ^ 2 - 2 * (‖x - vec (nx a)‖ * ‖y - vec (nx a)‖ * …) + ‖y - vec (nx a)‖ ^ 2) = Kr a ‖x - vec (nx a)‖ ‖y - vec (nx a)‖ (cos (InnerProductGeometry.angle (x - vec (nx a)) (y - vec (nx a)))) ^ 2 * (‖x - vec (nx a)‖ ^ 2 + ‖y - vec (nx a)‖ ^ 2 - 2 * ‖x - vec (nx a)‖ * ‖y - vec (nx a)‖ * cos (InnerProductGeometry.angle (x - vec (nx a)) (y - vec (nx a)))) -/ ring
lemma pairs (o : Ok) (H : ∀ a < 4, ∀ r s c, 0 ≤ r → 0 ≤ s → |c| ≤ 1 → KOK a r s c) (P : ∀ x, 0 < Ph x) (x : Config 30) (d : ∀ i j, i ≠ j → x i ≠ x j) :
    ∑ i, ((Ph (x i))⁻¹ * Uu (x i) - (Ph (x i))⁻¹ ^ 2 * Se (x i) / 2) - zsq / 2 ≤ ∑ i, (Ph (x i))⁻¹ * ∑ j, 1 / ‖x i - x j‖ := by
  have A : 2 * ∑ i, (Ph (x i))⁻¹ * Uu (x i) - zsq ≤ ∑ i, ∑ j, (Ph (x i))⁻¹ * (Ph (x j))⁻¹ * S4 (fun a l k m => yw l m * (ft a l k m (x i) * ft a l k m (x j))) := by
    simp only [U_eq, S4, zsq, mul_sum, sum_comm (s := (univ : Finset (Fin 30))) (t := range _), ← sum_sub_distrib]
    --> ⊢ ∑ x_1 ∈ range 4, ∑ x_2 ∈ range 7, ∑ x_3 ∈ range (kn x_2), ∑ x_4 ∈ range (2 * x_2 + 1), (∑ i, 2 * ((Ph (x i))⁻¹ * (yw x_2 x_4 * kZ x_1 x_2 x_3 x_4 * ft x_1 x_2 x_3 x_4 (x i))) - yw x_2 x_4 * kZ x_1 x_2 x_3 x_4 ^ 2) ≤ ∑ x_1 ∈ range 4, ∑ x_2 ∈ range 7, ∑ x_3 ∈ range (kn x_2), ∑ y ∈ range (2 * x_2 + 1), ∑ x_4, ∑ x_5, (Ph (x x_4))⁻¹ * (Ph (x x_5))⁻¹ * (yw x_2 y * (ft x_1 x_2 x_3 y (x x_4) * ft x_1 x_2 x_3 y (x x_5)))
    refine sum_le_sum fun a _ => sum_le_sum fun l hl => sum_le_sum fun k _ => sum_le_sum fun m hm => ?_
    --> a : ℕ;  x✝¹ : a ∈ range 4;  l : ℕ;  hl : l ∈ range 7;  k : ℕ;  x✝ : k ∈ range (kn l);  m : ℕ
    --> hm : m ∈ range (2 * l + 1)
    --> ⊢ ∑ i, 2 * ((Ph (x i))⁻¹ * (yw l m * kZ a l k m * ft a l k m (x i))) - yw l m * kZ a l k m ^ 2 ≤ ∑ x_1, ∑ x_2, (Ph (x x_1))⁻¹ * (Ph (x x_2))⁻¹ * (yw l m * (ft a l k m (x x_1) * ft a l k m (x x_2)))
    have := mul_le_mul_of_nonneg_left (sub_le_iff_le_add.2 (two_mul_le_add_sq (∑ i, (Ph (x i))⁻¹ * ft a l k m (x i)) (kZ a l k m))) (o.y l (mem_range.1 hl) m (mem_range.1 hm))
    --> this : yw l m * ((2 * ∑ i, (Ph (x i))⁻¹ * ft a l k m (x i)) * kZ a l k m - kZ a l k m ^ 2) ≤ yw l m * (∑ i, (Ph (x i))⁻¹ * ft a l k m (x i)) ^ 2
    refine le_of_eq_of_le ?_ (this.trans_eq ?_)
    --> ⊢ … = yw l m * ((2 * ∑ i, (Ph (x i))⁻¹ * ft a l k m (x i)) * kZ a l k m - kZ a l k m ^ 2)
    · simp only [mul_sub, mul_sum, sum_mul]; congr 1; /-> ⊢ … = ∑ i, yw l m * (2 * ((Ph (x i))⁻¹ * ft a l k m (x i)) * kZ a l k m) -/ exact sum_congr rfl fun _ _ => by ring
    --> ⊢ yw l m * (∑ i, (Ph (x i))⁻¹ * ft a l k m (x i)) ^ 2 = …
    · simp only [pow_two, mul_sum, sum_mul]; /-> ⊢ ∑ x_1, ∑ i, yw l m * ((Ph (x i))⁻¹ * ft a l k m (x i) * ((Ph (x x_1))⁻¹ * ft a l k m (x x_1))) = … -/ exact sum_congr rfl fun _ _ => sum_congr rfl fun _ _ => by ring
  have B i j : (Ph (x i))⁻¹ * (Ph (x j))⁻¹ * S4 (fun a l k m => yw l m * (ft a l k m (x i) * ft a l k m (x j))) ≤
      (Ph (x i))⁻¹ * (1 / ‖x i - x j‖) + (Ph (x j))⁻¹ * (1 / ‖x j - x i‖) + if i = j then (Ph (x i))⁻¹ ^ 2 * Se (x i) else 0 := by
    have p := P (x i); have q := P (x j)
    --> p : 0 < Ph (x i);  q : 0 < Ph (x j)
    split_ifs with h
    --> h : i = j  ⊢ … ≤ … + (Ph (x i))⁻¹ ^ 2 * Se (x i)
    · subst h; grw [(K_le H _ _).2]; /-> q : 0 < Ph (x i)  ⊢ (Ph (x i))⁻¹ * (Ph (x i))⁻¹ * ((Se (x i) + Se (x i)) / 2) ≤ (Ph (x i))⁻¹ * (1 / ‖x i - x i‖) + (Ph (x i))⁻¹ * (1 / ‖x i - x i‖) + (Ph (x i))⁻¹ ^ 2 * Se (x i) -/ simp [pow_two]
    --> h : ¬i = j
    --> ⊢ ((Ph (x i))⁻¹ * (Ph (x j))⁻¹ * S4 fun a l k m => yw l m * (ft a l k m (x i) * ft a l k m (x j))) ≤ (Ph (x i))⁻¹ * (1 / ‖x i - x j‖) + (Ph (x j))⁻¹ * (1 / ‖x j - x i‖) + 0
    · grw [(K_le H _ _).1 (d i j h), norm_sub_rev (x j)]; apply le_of_eq; field_simp; /-> ⊢ (Ph (x i) + Ph (x j)) / ‖x i - x j‖ = (Ph (x j) + Ph (x i)) / ‖x i - x j‖ + Ph (x i) * Ph (x j) * 0 -/ ring
  have := A.trans (sum_le_sum fun i _ => sum_le_sum fun j _ => B i j)
  --> this : 2 * ∑ i, (Ph (x i))⁻¹ * Uu (x i) - zsq ≤ ∑ i, ∑ i_1, ((Ph (x i))⁻¹ * (1 / ‖x i - x i_1‖) + (Ph (x i_1))⁻¹ * (1 / ‖x i_1 - x i‖) + if i = i_1 then (Ph (x i))⁻¹ ^ 2 * Se (x i) else 0)
  simp only [sum_add_distrib, sum_ite_eq, mem_univ, if_true] at this
  --> this : … ≤ ∑ x_1, ∑ x_2, (Ph (x x_1))⁻¹ * (1 / ‖x x_1 - x x_2‖) + ∑ x_1, ∑ x_2, (Ph (x x_2))⁻¹ * (1 / ‖x x_2 - x x_1‖) + ∑ x_1, (Ph (x x_1))⁻¹ ^ 2 * Se (x x_1)
  rw [sum_comm (f := fun i j => (Ph (x j))⁻¹ * _)] at this
  --> this : … ≤ … + ∑ y, ∑ x_1, (Ph (x y))⁻¹ * (1 / ‖x y - x x_1‖) + …
  simp only [← mul_sum] at this
  --> this : … ≤ ∑ x_1, (Ph (x x_1))⁻¹ * ∑ i, 1 / ‖x x_1 - x i‖ + ∑ x_1, (Ph (x x_1))⁻¹ * ∑ i, 1 / ‖x x_1 - x i‖ + …
  rw [sum_sub_distrib, ← sum_div]; /-> ⊢ ∑ x_1, (Ph (x x_1))⁻¹ * Uu (x x_1) - (∑ i, (Ph (x i))⁻¹ ^ 2 * Se (x i)) / 2 - zsq / 2 ≤ … -/ linarith
lemma at0 {a c x m h s} (o : a = 0 ∨ 1/30000 ≤ a) (k : |c| ≤ 100) (r : Rep x m h s) : T1 s (gl 0 a (x - c)) (atomf 0 a (m - c) h) := atomf_ok ⟨k, by simpa using o⟩ r
end W
end
end

-- Module Ker
def Ker.Facts : Prop :=
  (∀ «a» : ℕ, «a» < (4 : ℕ) → (∀ «n» : ℕ, «n» < (Numerics.«kN» «a») → (((Numerics.«kch» «a» «n») = (0 : ℕ)) ∨ ((«n» < (Numerics.«kch» «a» «n»)) ∧ ((((Numerics.«kch» «a» «n») + (1 : ℕ)) < (Numerics.«kN» «a»)) ∧ (((Numerics.«klo» «a» ((Numerics.«kch» «a» «n») + (1 : ℕ)) … (the rest restates the numerics in Lean)
section
noncomputable section
namespace W
open QM Finset Numerics Real
lemma ite1 {P : Prop} {d : Decidable P} {m : ℕ} (h : @ite ℕ P d m 0 = 1) : P ∧ m = 1 := by by_cases n : P <;> simp_all
lemma T1.eq {s v w c} (h : T1 s v c) (e : v = w) : T1 s w c := e ▸ h
set_option maxHeartbeats 2000000 in
lemma kcell_ok (o : Ok) {a q0 q1 q2 r s c} (p : Pt) (r0 : Rep r (km 0 q0) (kh 0 q0) p.x) (r1 : Rep s (km 1 q1) (kh 1 q1) p.y) (h2 : 0 ≤ kh 2 q2) (r2 : c = km 2 q2 + kh 2 q2 * p.z) (h : kcell a q0 q1 q2 = 1) : KOK a r s c := by
  have F {k q x s l} (r : Rep x (km k q) (kh k q) s) (b) (hb : b ≤ 1) (hl : l < 7) (u) : T1 s (Fk a l u x * x ^ b) (kF k q a b l u) :=
    (T1.sum (c := kR a l u) fun e he => atomf_ok (l := l + b) (c := 0) ⟨by simp, .inr ⟨o.k l hl e he, by omega⟩⟩ r).eq (by simp only [Fk, Rd, sum_mul, gl, sub_zero]; /-> r0 : Rep r✝ (km 0 q0) (kh 0 q0) p.x;  r1 : Rep s✝ (km 1 q1) (kh 1 q1) p.y;  k q : ℕ;  x : ℝ;  l : ℕ;  r : Rep x (km k q) (kh k q) s;  b : ℕ;  hb : b ≤ 1;  hl : l < 7;  u : ℕ  ⊢ ∑ x_1 ∈ range (kn l), kR a l u x_1 * (x ^ (l + b) * rexp (-ke x_1 * x ^ 2)) = ∑ i ∈ range (kn l), kR a l u i * (x ^ l * rexp (-ke i * x ^ 2)) * x ^ b -/ exact sum_congr rfl fun _ _ => by ring)
  have P b l : T1 p.z (Pl l c * c ^ b) (kP q2 b l) :=
    (T1.sum (n := 7) (c := pl l) fun e _ => atom_ok (e + b) (km 2 q2) le_rfl h2 p.hz).eq (by simp only [Pl, sum_mul, gl, ← r2]; /-> b l : ℕ  ⊢ ∑ x ∈ range 7, pl l x * (c ^ (x + b) * rexp (-0 * c ^ 2)) = ∑ i ∈ range 7, pl l i * (c ^ i * rexp (-0 * c ^ 2)) * c ^ b -/ exact sum_congr rfl fun _ _ => by ring)
  have O s : T1 s 1 (k1_ 0) := by simp [T1, k1_, sum_range_succ]
  have Rp {k q x s} (r : Rep x (km k q) (kh k q) s) : T1 s (Rd pn (pt a) pe 0 x) (kp k q a) :=
    (T1.sum (c := pt a) fun e he => at0 (c := 0) (o.p e he) (by simp) r).eq (by simp [Rd])
  have Rs {k q x s} (r : Rep x (km k q) (kh k q) s) : T1 s (Rd sn (st a) se 0 x) (ks k q a) :=
    (T1.sum (c := st a) fun e he => at0 (c := 0) (o.s e he) (by simp) r).eq (by simp [Rd])
  unfold kcell at h
  extract_lets -merge c0_ c0_n c0_r c0_t c1_ c1_n c1_r c1_t c2_ c2_n c2_r c2_t c3_ c3_n c3_r c3_t c4_ c4_n c4_r c4_t c5_ c5_n c5_r c5_t c6_ c6_n c6_r c6_t c7_ c7_n c7_r c7_t c8_ c8_n c8_r c8_t c9_ c9_n c9_r c9_t c6_s c10_ c10_n c10_r c10_t c11_ c11_n c11_r c11_t c12_ c12_n c12_r c12_t c13_ c13_n c13_r c13_t c14_ c14_n c14_r c14_t c15_ c15_n c15_r c15_t c15_s c16_ c16_n c16_r c16_t c16_s at h
  --> c0_ : ℕ → ℕ → ℕ → ℝ;  c0_n : ℕ → ℝ;  c0_r : ℝ;  c0_t : ℕ → ℝ;  c1_ : ℕ → ℕ → ℕ → ℝ;  c1_n : ℕ → ℝ
  --> c1_r : ℝ;  c1_t : ℕ → ℝ;  c2_ : ℕ → ℕ → ℕ → ℝ;  c2_n : ℕ → ℝ;  c2_r : ℝ;  c2_t : ℕ → ℝ
  --> c3_ : ℕ → ℕ → ℕ → ℝ;  c3_n : ℕ → ℝ;  c3_r : ℝ;  c3_t : ℕ → ℝ;  c4_ : ℕ → ℕ → ℕ → ℝ;  c4_n : ℕ → ℝ
  --> c4_r : ℝ;  c4_t : ℕ → ℝ;  c5_ : ℕ → ℕ → ℕ → ℝ;  c5_n : ℕ → ℝ;  c5_r : ℝ;  c5_t : ℕ → ℝ
  --> c6_ : ℕ → ℕ → ℕ → ℝ;  c6_n : ℕ → ℝ;  c6_r : ℝ;  c6_t : ℕ → ℝ;  c7_ : ℕ → ℕ → ℕ → ℝ;  c7_n : ℕ → ℝ
  --> c7_r : ℝ;  c7_t : ℕ → ℝ;  c8_ : ℕ → ℕ → ℕ → ℝ;  c8_n : ℕ → ℝ;  c8_r : ℝ;  c8_t : ℕ → ℝ
  --> c9_ : ℕ → ℕ → ℕ → ℝ;  c9_n : ℕ → ℝ;  c9_r : ℝ;  c9_t : ℕ → ℝ;  c6_s : ℝ;  c10_ : ℕ → ℕ → ℕ → ℝ
  --> c10_n : ℕ → ℝ;  c10_r : ℝ;  c10_t : ℕ → ℝ;  c11_ : ℕ → ℕ → ℕ → ℝ;  c11_n : ℕ → ℝ;  c11_r : ℝ
  --> c11_t : ℕ → ℝ;  c12_ : ℕ → ℕ → ℕ → ℝ;  c12_n : ℕ → ℝ;  c12_r : ℝ;  c12_t : ℕ → ℝ
  --> c13_ : ℕ → ℕ → ℕ → ℝ;  c13_n : ℕ → ℝ;  c13_r : ℝ;  c13_t : ℕ → ℝ;  c14_ : ℕ → ℕ → ℕ → ℝ
  --> c14_n : ℕ → ℝ;  c14_r : ℝ;  c14_t : ℕ → ℝ;  c15_ : ℕ → ℕ → ℕ → ℝ;  c15_n : ℕ → ℝ;  c15_r : ℝ
  --> c15_t : ℕ → ℝ;  c15_s : ℝ;  c16_ : ℕ → ℕ → ℕ → ℝ;  c16_n : ℕ → ℝ;  c16_r : ℝ;  c16_t : ℕ → ℝ
  --> c16_s : ℝ
  obtain ⟨k0, h0_⟩ := ite1 h
  --> k0 : 0 < c6_ 0 0 0 - c6_t 1 ∨ ∀ f < 5, ∀ g < 5, ∀ k < 5, c6_s < ∑ d ∈ range 5, ∑ i ∈ range (d + 1), ∑ j ∈ range (d - i + 1), c6_ d i j * nodes f g k d i j
  --> h0_ : (if 0 < c15_ 0 0 0 - c15_t 1 ∨ ∀ f < 5, ∀ g < 5, ∀ k < 5, c15_s < ∑ d ∈ range 5, ∑ i ∈ range (d + 1), ∑ j ∈ range (d - i + 1), c15_ d i j * nodes f g k d i j then if 0 < c16_ 0 0 0 - c16_t 1 ∨ ∀ f < 5, ∀ g < 5, ∀ k < 5, c16_s < ∑ d ∈ range 5, ∑ i ∈ range (d + 1), ∑ j ∈ range (d - i + 1), c16_ d i j * nodes f g k d i j then 1 else 0 else 0) = 1
  obtain ⟨k1, h1_⟩ := ite1 h0_
  --> k1 : 0 < c15_ 0 0 0 - c15_t 1 ∨ ∀ f < 5, ∀ g < 5, ∀ k < 5, c15_s < ∑ d ∈ range 5, ∑ i ∈ range (d + 1), ∑ j ∈ range (d - i + 1), c15_ d i j * nodes f g k d i j
  --> h1_ : (if 0 < c16_ 0 0 0 - c16_t 1 ∨ ∀ f < 5, ∀ g < 5, ∀ k < 5, c16_s < ∑ d ∈ range 5, ∑ i ∈ range (d + 1), ∑ j ∈ range (d - i + 1), c16_ d i j * nodes f g k d i j then 1 else 0) = 1
  obtain ⟨k2, h2_⟩ := ite1 h1_
  --> k2 : 0 < c16_ 0 0 0 - c16_t 1 ∨ ∀ f < 5, ∀ g < 5, ∀ k < 5, c16_s < ∑ d ∈ range 5, ∑ i ∈ range (d + 1), ∑ j ∈ range (d - i + 1), c16_ d i j * nodes f g k d i j
  --> h2_ : 1 = 1
  clear h
  have hc0_ : TM p (Kr a r s c * (r ^ 0 * s ^ 0 * c ^ 0)) c0_ c0_r := by
    have := TM.mk (TM.sum (n := 7) fun l hl => TM.sum (n := kn (l)) fun u hu => (TM.sep (p := p) (F r0 0 (by simp) hl u) (F r1 0 (by simp) hl u) (P 0 l)))
    --> this : TM p (∑ t ∈ range 7, ∑ t_1 ∈ range (kn t), Fk a t t_1 r * r ^ 0 * (Fk a t t_1 s * s ^ 0 * (Pl t c * c ^ 0))) (mk fun d i j => ∑ t ∈ range 7, ∑ t_1 ∈ range (kn t), kF 0 q0 a 0 t t_1 i * kF 1 q1 a 0 t t_1 j * kP q2 0 t (d - i - j)) (∑ t ∈ range 7, ∑ t_1 ∈ range (kn t), sr (kF 0 q0 a 0 t t_1) (kF 1 q1 a 0 t t_1) (kP q2 0 t))
    exact this.eq (by first | ring1 | (simp only [Kr, sum_mul]; exact sum_congr rfl fun _ _ => sum_congr rfl fun _ _ => by ring))
  have hc1_ : TM p (Kr a r s c * (r ^ 1 * s ^ 0 * c ^ 0)) c1_ c1_r := by
    have := TM.mk (TM.sum (n := 7) fun l hl => TM.sum (n := kn (l)) fun u hu => (TM.sep (p := p) (F r0 1 (by simp) hl u) (F r1 0 (by simp) hl u) (P 0 l)))
    --> this : TM p (∑ t ∈ range 7, ∑ t_1 ∈ range (kn t), Fk a t t_1 r * r ^ 1 * (Fk a t t_1 s * s ^ 0 * (Pl t c * c ^ 0))) (mk fun d i j => ∑ t ∈ range 7, ∑ t_1 ∈ range (kn t), kF 0 q0 a 1 t t_1 i * kF 1 q1 a 0 t t_1 j * kP q2 0 t (d - i - j)) (∑ t ∈ range 7, ∑ t_1 ∈ range (kn t), sr (kF 0 q0 a 1 t t_1) (kF 1 q1 a 0 t t_1) (kP q2 0 t))
    exact this.eq (by first | ring1 | (simp only [Kr, sum_mul]; exact sum_congr rfl fun _ _ => sum_congr rfl fun _ _ => by ring))
  have hc2_ : TM p (Kr a r s c * (r ^ 0 * s ^ 1 * c ^ 0)) c2_ c2_r := by
    have := TM.mk (TM.sum (n := 7) fun l hl => TM.sum (n := kn (l)) fun u hu => (TM.sep (p := p) (F r0 0 (by simp) hl u) (F r1 1 (by simp) hl u) (P 0 l)))
    --> this : TM p (∑ t ∈ range 7, ∑ t_1 ∈ range (kn t), Fk a t t_1 r * r ^ 0 * (Fk a t t_1 s * s ^ 1 * (Pl t c * c ^ 0))) (mk fun d i j => ∑ t ∈ range 7, ∑ t_1 ∈ range (kn t), kF 0 q0 a 0 t t_1 i * kF 1 q1 a 1 t t_1 j * kP q2 0 t (d - i - j)) (∑ t ∈ range 7, ∑ t_1 ∈ range (kn t), sr (kF 0 q0 a 0 t t_1) (kF 1 q1 a 1 t t_1) (kP q2 0 t))
    exact this.eq (by first | ring1 | (simp only [Kr, sum_mul]; exact sum_congr rfl fun _ _ => sum_congr rfl fun _ _ => by ring))
  have hc3_ : TM p (Kr a r s c * (r ^ 0 * s ^ 1 * c ^ 1)) c3_ c3_r := by
    have := TM.mk (TM.sum (n := 7) fun l hl => TM.sum (n := kn (l)) fun u hu => (TM.sep (p := p) (F r0 0 (by simp) hl u) (F r1 1 (by simp) hl u) (P 1 l)))
    --> this : TM p (∑ t ∈ range 7, ∑ t_1 ∈ range (kn t), Fk a t t_1 r * r ^ 0 * (Fk a t t_1 s * s ^ 1 * (Pl t c * c ^ 1))) (mk fun d i j => ∑ t ∈ range 7, ∑ t_1 ∈ range (kn t), kF 0 q0 a 0 t t_1 i * kF 1 q1 a 1 t t_1 j * kP q2 1 t (d - i - j)) (∑ t ∈ range 7, ∑ t_1 ∈ range (kn t), sr (kF 0 q0 a 0 t t_1) (kF 1 q1 a 1 t t_1) (kP q2 1 t))
    exact this.eq (by first | ring1 | (simp only [Kr, sum_mul]; exact sum_congr rfl fun _ _ => sum_congr rfl fun _ _ => by ring))
  have hc4_ : TM p (Rd pn (pt a) pe 0 r) c4_ c4_r := by
    have := TM.mk ((TM.sep (p := p) (Rp r0) (O _) (O _)))
    --> this : TM p (Rd pn (pt a) pe 0 r * (1 * 1)) (mk fun d i j => kp 0 q0 a i * k1_ 0 j * k1_ 0 (d - i - j)) (sr (kp 0 q0 a) (k1_ 0) (k1_ 0))
    exact this.eq (by first | ring1 | (simp only [Kr, sum_mul]; exact sum_congr rfl fun _ _ => sum_congr rfl fun _ _ => by ring))
  have hc5_ : TM p (Rd pn (pt a) pe 0 s) c5_ c5_r := by
    have := TM.mk ((TM.sep (p := p) (O _) (Rp r1) (O _)))
    --> this : TM p (1 * (Rd pn (pt a) pe 0 s * 1)) (mk fun d i j => k1_ 0 i * kp 1 q1 a j * k1_ 0 (d - i - j)) (sr (k1_ 0) (kp 1 q1 a) (k1_ 0))
    exact this.eq (by first | ring1 | (simp only [Kr, sum_mul]; exact sum_congr rfl fun _ _ => sum_congr rfl fun _ _ => by ring))
  have hc6_ : TM p _ c6_ c6_r := hc4_.lin (1) hc5_ (1)
  --> hc6_ : TM p (1 * Rd pn (pt a) pe 0 r + 1 * Rd pn (pt a) pe 0 s) c6_ c6_r
  have hc7_ : TM p (Rd sn (st a) se 0 r) c7_ c7_r := by
    have := TM.mk ((TM.sep (p := p) (Rs r0) (O _) (O _)))
    --> this : TM p (Rd sn (st a) se 0 r * (1 * 1)) (mk fun d i j => ks 0 q0 a i * k1_ 0 j * k1_ 0 (d - i - j)) (sr (ks 0 q0 a) (k1_ 0) (k1_ 0))
    exact this.eq (by first | ring1 | (simp only [Kr, sum_mul]; exact sum_congr rfl fun _ _ => sum_congr rfl fun _ _ => by ring))
  have hc8_ : TM p (Rd sn (st a) se 0 s) c8_ c8_r := by
    have := TM.mk ((TM.sep (p := p) (O _) (Rs r1) (O _)))
    --> this : TM p (1 * (Rd sn (st a) se 0 s * 1)) (mk fun d i j => k1_ 0 i * ks 1 q1 a j * k1_ 0 (d - i - j)) (sr (k1_ 0) (ks 1 q1 a) (k1_ 0))
    exact this.eq (by first | ring1 | (simp only [Kr, sum_mul]; exact sum_congr rfl fun _ _ => sum_congr rfl fun _ _ => by ring))
  have hc9_ : TM p _ c9_ c9_r := hc7_.lin (1) hc8_ (1)
  --> hc9_ : TM p (1 * Rd sn (st a) se 0 r + 1 * Rd sn (st a) se 0 s) c9_ c9_r
  have g1 := hc6_.pos k0
  --> g1 : 0 < 1 * Rd pn (pt a) pe 0 r + 1 * Rd pn (pt a) pe 0 s
  have hc10_ : TM p _ c10_ c10_r := hc6_.mul hc6_
  --> hc10_ : TM p ((1 * Rd pn (pt a) pe 0 r + 1 * Rd pn (pt a) pe 0 s) * (1 * Rd pn (pt a) pe 0 r + 1 * Rd pn (pt a) pe 0 s)) c10_ c10_r
  have hc11_ : TM p _ c11_ c11_r := hc2_.mul hc2_
  --> hc11_ : TM p (Kr a r s c * (r ^ 0 * s ^ 1 * c ^ 0) * (Kr a r s c * (r ^ 0 * s ^ 1 * c ^ 0))) c11_ c11_r
  have hc12_ : TM p _ c12_ c12_r := hc10_.lin (1) hc11_ (-1)
  --> hc12_ : TM p (1 * ((1 * Rd pn (pt a) pe 0 r + 1 * Rd pn (pt a) pe 0 s) * (1 * Rd pn (pt a) pe 0 r + 1 * Rd pn (pt a) pe 0 s)) + -1 * (Kr a r s c * (r ^ 0 * s ^ 1 * c ^ 0) * (Kr a r s c * (r ^ 0 * s ^ 1 * c ^ 0)))) c12_ c12_r
  have hc13_ : TM p _ c13_ c13_r := hc1_.lin (1) hc3_ (-2)
  --> hc13_ : TM p (1 * (Kr a r s c * (r ^ 1 * s ^ 0 * c ^ 0)) + -2 * (Kr a r s c * (r ^ 0 * s ^ 1 * c ^ 1))) c13_ c13_r
  have hc14_ : TM p _ c14_ c14_r := hc1_.mul hc13_
  --> hc14_ : TM p (Kr a r s c * (r ^ 1 * s ^ 0 * c ^ 0) * (1 * (Kr a r s c * (r ^ 1 * s ^ 0 * c ^ 0)) + -2 * (Kr a r s c * (r ^ 0 * s ^ 1 * c ^ 1)))) c14_ c14_r
  have hc15_ : TM p _ c15_ c15_r := hc12_.lin (1) hc14_ (-1)
  --> hc15_ : TM p (1 * (1 * ((1 * Rd pn (pt a) pe 0 r + 1 * Rd pn (pt a) pe 0 s) * (1 * Rd pn (pt a) pe 0 r + 1 * Rd pn (pt a) pe 0 s)) + -1 * (Kr a r s c * (r ^ 0 * s ^ 1 * c ^ 0) * (Kr a r s c * (r ^ 0 * s ^ 1 * c ^ 0)))) + -1 * (Kr a r s c * (r ^ 1 * s ^ 0 * c ^ 0) * (1 * (Kr a r s c * (r ^ 1 * s ^ 0 * c ^ 0)) + -2 * (Kr a r s c * (r ^ 0 * s ^ 1 * c ^ 1))))) c15_ c15_r
  have g2 := hc15_.pos k1
  --> g2 : 0 < 1 * (1 * ((1 * Rd pn (pt a) pe 0 r + 1 * Rd pn (pt a) pe 0 s) * (1 * Rd pn (pt a) pe 0 r + 1 * Rd pn (pt a) pe 0 s)) + -1 * (Kr a r s c * (r ^ 0 * s ^ 1 * c ^ 0) * (Kr a r s c * (r ^ 0 * s ^ 1 * c ^ 0)))) + -1 * (Kr a r s c * (r ^ 1 * s ^ 0 * c ^ 0) * (1 * (Kr a r s c * (r ^ 1 * s ^ 0 * c ^ 0)) + -2 * (Kr a r s c * (r ^ 0 * s ^ 1 * c ^ 1))))
  have hc16_ : TM p _ c16_ c16_r := hc9_.lin (1) hc0_ (-2)
  --> hc16_ : TM p (1 * (1 * Rd sn (st a) se 0 r + 1 * Rd sn (st a) se 0 s) + -2 * (Kr a r s c * (r ^ 0 * s ^ 0 * c ^ 0))) c16_ c16_r
  have g3 := hc16_.pos k2
  --> g3 : 0 < 1 * (1 * Rd sn (st a) se 0 r + 1 * Rd sn (st a) se 0 s) + -2 * (Kr a r s c * (r ^ 0 * s ^ 0 * c ^ 0))
  exact ⟨by linear_combination g1, by linear_combination g2, by linear_combination g3⟩
def clamp (x : ℝ) := max (-65536) (min 65536 x)
lemma kernel (o : Ok) (h : Ker.Facts) : ∀ a < 4, ∀ r s c, 0 ≤ r → 0 ≤ s → |c| ≤ 1 → KOK a r s c := by
  intro a ha r s c hr hs hc
  --> a : ℕ;  ha : a < 4;  r s c : ℝ;  hr : 0 ≤ r;  hs : 0 ≤ s;  hc : |c| ≤ 1
  obtain ⟨f1, f2, f3, -⟩ := h
  --> f1 : ∀ a < 4, ∀ n < kN a, kch a n = 0 ∨ n < kch a n ∧ kch a n + 1 < kN a ∧ klo a (kch a n + 1) (kax a n) ≤ khi a (kch a n) (kax a n) ∧ ∀ k < 3, klo a (kch a n) k ≤ klo a n k ∧ khi a n k ≤ khi a (kch a n + 1) k ∧ (k = kax a n ∨ klo a (kch a n + 1) k ≤ klo a n k ∧ khi a n k ≤ khi a (kch a n) k)
  --> f2 : ∀ a < 4, ∀ n < kN a, kch a n ≠ 0 ∨ kcell a (kiv a n 0) (kiv a n 1) (kiv a n 2) = 1
  --> f3 : ∀ a < 4, 0 < kN a ∧ ∀ k < 3, (klo a 0 k ≤ if k < 2 then 0 else -1) ∧ (if k < 2 then 65536 else 1) ≤ khi a 0 k
  obtain ⟨n, hn, z, b⟩ := tree (klo a) (khi a) (kax a) (kch a) (fun k => if k = 0 then clamp r else if k = 1 then clamp s else c) (f1 a ha) 0 (f3 a ha).1 fun k hk => by
    --> k : ℕ;  hk : k < 3
    --> ⊢ (klo a 0 k ≤ if k = 0 then clamp r else if k = 1 then clamp s else c) ∧ (if k = 0 then clamp r else if k = 1 then clamp s else c) ≤ khi a 0 k
    have := (f3 a ha).2 k hk
    --> this : (klo a 0 k ≤ if k < 2 then 0 else -1) ∧ (if k < 2 then 65536 else 1) ≤ khi a 0 k
    clear f1 f2 f3; unfold clamp; /-> ⊢ (klo a 0 k ≤ if k = 0 then max (-65536) (min 65536 r) else if k = 1 then max (-65536) (min 65536 s) else c) ∧ (if k = 0 then max (-65536) (min 65536 r) else if k = 1 then max (-65536) (min 65536 s) else c) ≤ khi a 0 k -/ grind
  --> n : ℕ;  hn : n < kN a;  z : kch a n = 0
  --> b : ∀ k < 3, (klo a n k ≤ if k = 0 then clamp r else if k = 1 then clamp s else c) ∧ (if k = 0 then clamp r else if k = 1 then clamp s else c) ≤ khi a n k
  obtain ⟨x, X⟩ := coordS (b 0 (by simp))
  --> x : ℝ
  --> X : 0 ≤ kh 0 (kiv a n 0) ∧ |x| ≤ 1 ∧ (if 0 = 0 then clamp r else if 0 = 1 then clamp s else c) = km 0 (kiv a n 0) + kh 0 (kiv a n 0) * x
  obtain ⟨y, Y⟩ := coordS (b 1 (by simp))
  --> y : ℝ
  --> Y : 0 ≤ kh 1 (kiv a n 1) ∧ |y| ≤ 1 ∧ (if 1 = 0 then clamp r else if 1 = 1 then clamp s else c) = km 1 (kiv a n 1) + kh 1 (kiv a n 1) * y
  obtain ⟨w, Z⟩ := coordS (b 2 (by simp))
  --> w : ℝ
  --> Z : 0 ≤ kh 2 (kiv a n 2) ∧ |w| ≤ 1 ∧ (if 2 = 0 then clamp r else if 2 = 1 then clamp s else c) = km 2 (kiv a n 2) + kh 2 (kiv a n 2) * w
  exact kcell_ok o ⟨x, y, w, X.2.1, Y.2.1, Z.2.1⟩ X Y Z.1 Z.2.2 ((f2 a ha n hn).resolve_left (not_not.2 z))
end W
end
end

-- Module Spa
def Spa.Facts : Prop :=
  (∀ «l» : ℕ, «l» < (7 : ℕ) → ((Numerics.«kn» «l») ≤ (15 : ℕ))) ∧
  (∀ «e» : ℕ, «e» < (15 : ℕ) → (((1 : ℝ) / (30000 : ℝ)) ≤ (Numerics.«ke» «e»))) ∧
  (∀ «n» : ℕ, «n» < (Numerics.«xN») → (((Numerics.«xch» «n») = (0 : ℕ)) ∨ ((«n» < (Numerics.«xch» «n»)) ∧ ((((Numerics.«xch» … (the rest restates the numerics in Lean)
section
noncomputable section
namespace W
open QM Finset Numerics Real
lemma atg (o : Ok) {a e k q x s} (ha : a < 4) (he : e < pn) (hk : k < 3) (r : Rep x (xm k q) (xh k q) s) : T1 s (if pe e = 0 then 0 else gl 1 (pe e) (x - nx a k)) (xg k q a e) := by
  unfold xg; split_ifs with h
  --> h : pe e = 0  ⊢ T1 s 0 fun n => 0
  · simp [T1]
  --> h : ¬pe e = 0  ⊢ T1 s (gl 1 (pe e) (x - nx a k)) fun n => atomf 1 (pe e) (xm k q - nx a k) (xh k q) n
  · exact atomf_ok ⟨o.n a ha k hk, .inr ⟨(o.p e he).resolve_left h, by simp⟩⟩ r
def sr3 (X Y Z : ℕ → ℝ) : ℝ := tl X 3 * (tl Y 0 * tl Z 0) + ∑ i ∈ range 3, |X i| * (tl Y (3-i) * tl Z 0 + ∑ j ∈ range (3-i), |Y j| * tl Z (3-i-j))
lemma TM.skip {p : Pt} {u v w X Y Z} (n m : ℕ) (h : T1 p.x u X) (k : T1 p.y v Y) (l : T1 p.z w Z) :
    TM p (u * (v * w)) (fun d i j => if d < (if n = 1 then 5 else if m = 1 then 3 else 0) then X i * Y j * Z (d-i-j) else 0) (if n = 1 then sr X Y Z else if m = 1 then sr3 X Y Z else tl X 0 * (tl Y 0 * tl Z 0)) := by
  split_ifs
  --> h✝ : n = 1
  --> ⊢ TM p (u * (v * w)) (fun d i j => if d < 5 then X i * Y j * Z (d - i - j) else 0) (sr X Y Z)
  · refine le_of_eq_of_le ?_ (TM.sep h k l)
    --> ⊢ |u * (v * w) - ∑ d ∈ range 5, Hm p … d| = |u * (v * w) - ∑ d ∈ range 5, Hm p (fun d i j => X i * Y j * Z (d - i - j)) d|
    simp only [sum_range_succ, sum_range_zero, Hm, Nat.reduceLT, if_true]
  --> h✝¹ : ¬n = 1;  h✝ : m = 1
  --> ⊢ TM p (u * (v * w)) (fun d i j => if d < 3 then X i * Y j * Z (d - i - j) else 0) (sr3 X Y Z)
  · have k0 : |v| ≤ tl Y 0 := by simpa using k.tl p.hy 0 (by simp)
    have l0 : |w| ≤ tl Z 0 := by simpa using l.tl p.hz 0 (by simp)
    refine le_of_eq_of_le ?_ (step (h.tl p.hx 3 (by simp)) (amul k0 l0) (fun d => mp d p.hx) fun i => step (k.tl p.hy (3-i) (by omega)) l0 (fun d => mp d p.hy) fun j => l.tl p.hz (3-i-j) (by omega))
    --> ⊢ |u * (v * w) - ∑ d ∈ range 5, Hm p … d| = |u * (v * w) - ∑ d ∈ range 3, X d * p.x ^ d * ∑ d_1 ∈ range (3 - d), Y d_1 * p.y ^ d_1 * ∑ d ∈ range (3 - d - d_1), Z d * p.z ^ d|
    congr 2; simp [Hm, sum_range_succ]; ring
  --> h✝¹ : ¬n = 1;  h✝ : ¬m = 1
  --> ⊢ TM p (u * (v * w)) (fun d i j => if d < 0 then X i * Y j * Z (d - i - j) else 0) (tl X 0 * (tl Y 0 * tl Z 0))
  · simpa [TM, Hm] using amul (h.tl p.hx 0 (by simp)) (amul (k.tl p.hy 0 (by simp)) (l.tl p.hz 0 (by simp)))
lemma TM.skipc (c : ℝ) {p : Pt} {u v w X Y Z} (n m : ℕ) (h : T1 p.x u X) (k : T1 p.y v Y) (l : T1 p.z w Z) :
    TM p (c * (u * (v * w))) (fun d i j => if d < (if n = 1 then 5 else if m = 1 then 3 else 0) then c * X i * Y j * Z (d-i-j) else 0) (if n = 1 then |c| * sr X Y Z else if m = 1 then |c| * sr3 X Y Z else |c| * (tl X 0 * (tl Y 0 * tl Z 0))) := by
  simpa only [mul_ite, mul_zero, mul_assoc] using (TM.skip n m h k l).smul c
lemma cut {n m : ℕ} (h : n ≤ m) (f : ℕ → ℝ) : ∑ i ∈ range n, f i = ∑ i ∈ range m, if i < n then f i else 0 := by
  rw [← sum_filter]; congr 1; ext i; simp; omega
lemma Uu_eq (h : ∀ l < 7, kn l ≤ 15) (x : Space) : ∑ a ∈ range 4, ∑ e ∈ range 15, ∑ u ∈ range 7, ∑ v ∈ range (7-u),
    gl u (ke e) (x 0 - nx a 0) * (gl v (ke e) (x 1 - nx a 1) * ∑ l ∈ range 7, ucz a l e u v * gl (l-u-v) (ke e) (x 2 - nx a 2)) = Uu x := by
  refine sum_congr rfl fun a _ => ?_
  --> a : ℕ;  x✝ : a ∈ range 4
  --> ⊢ … = ∑ l ∈ range 7, ∑ e ∈ range (kn l), ∑ i ∈ range (l + 1), ∑ j ∈ range (l - i + 1), uc a l e i j * G3 i j (l - i - j) (ke e) (vec (nx a)) x
  conv_rhs => rw [sum_congr rfl fun l hl => cut (h l (mem_range.1 hl)) _, sum_comm]
  --> ⊢ … = ∑ y ∈ range 15, ∑ x_1 ∈ range 7, if y < kn x_1 then ∑ i ∈ range (x_1 + 1), ∑ j ∈ range (x_1 - i + 1), uc a x_1 y i j * G3 i j (x_1 - i - j) (ke y) (vec (nx a)) x else 0
  refine sum_congr rfl fun e _ => ?_
  --> e : ℕ;  x✝ : e ∈ range 15
  --> ⊢ … = ∑ x_1 ∈ range 7, if e < kn x_1 then ∑ i ∈ range (x_1 + 1), ∑ j ∈ range (x_1 - i + 1), uc a x_1 e i j * G3 i j (x_1 - i - j) (ke e) (vec (nx a)) x else 0
  simp only [mul_sum]
  --> ⊢ ∑ x_1 ∈ range 7, ∑ x_2 ∈ range (7 - x_1), ∑ i ∈ range 7, gl x_1 (ke e) (x.ofLp 0 - nx a 0) * (gl x_2 (ke e) (x.ofLp 1 - nx a 1) * (ucz a i e x_1 x_2 * gl (i - x_1 - x_2) (ke e) (x.ofLp 2 - nx a 2))) = …
  rw [sum_congr rfl fun u _ => sum_comm, sum_comm]
  --> ⊢ ∑ y ∈ range 7, ∑ x_1 ∈ range 7, ∑ x_2 ∈ range (7 - x_1), gl x_1 (ke e) (x.ofLp 0 - nx a 0) * (gl x_2 (ke e) (x.ofLp 1 - nx a 1) * (ucz a y e x_1 x_2 * gl (y - x_1 - x_2) (ke e) (x.ofLp 2 - nx a 2))) = …
  refine sum_congr rfl fun l hl => ?_
  --> l : ℕ;  hl : l ∈ range 7
  --> ⊢ ∑ x_1 ∈ range 7, ∑ x_2 ∈ range (7 - x_1), gl x_1 (ke e) (x.ofLp 0 - nx a 0) * (gl x_2 (ke e) (x.ofLp 1 - nx a 1) * (ucz a l e x_1 x_2 * gl (l - x_1 - x_2) (ke e) (x.ofLp 2 - nx a 2))) = if e < kn l then ∑ i ∈ range (l + 1), ∑ j ∈ range (l - i + 1), uc a l e i j * G3 i j (l - i - j) (ke e) (vec (nx a)) x else 0
  rw [mem_range] at hl
  --> hl : l < 7
  split_ifs with q
  swap
  --> q : ¬e < kn l
  --> ⊢ ∑ x_1 ∈ range 7, ∑ x_2 ∈ range (7 - x_1), gl x_1 (ke e) (x.ofLp 0 - nx a 0) * (gl x_2 (ke e) (x.ofLp 1 - nx a 1) * (ucz a l e x_1 x_2 * gl (l - x_1 - x_2) (ke e) (x.ofLp 2 - nx a 2))) = 0
  · simp [ucz, q]
  --> q : e < kn l
  --> ⊢ ∑ x_1 ∈ range 7, ∑ x_2 ∈ range (7 - x_1), gl x_1 (ke e) (x.ofLp 0 - nx a 0) * (gl x_2 (ke e) (x.ofLp 1 - nx a 1) * (ucz a l e x_1 x_2 * gl (l - x_1 - x_2) (ke e) (x.ofLp 2 - nx a 2))) = ∑ i ∈ range (l + 1), ∑ j ∈ range (l - i + 1), uc a l e i j * G3 i j (l - i - j) (ke e) (vec (nx a)) x
  rw [cut (show l + 1 ≤ 7 by omega)]; refine sum_congr rfl fun u _ => ?_
  --> u : ℕ;  x✝ : u ∈ range 7
  --> ⊢ ∑ x_1 ∈ range (7 - u), gl u (ke e) (x.ofLp 0 - nx a 0) * (gl x_1 (ke e) (x.ofLp 1 - nx a 1) * (ucz a l e u x_1 * gl (l - u - x_1) (ke e) (x.ofLp 2 - nx a 2))) = if u < l + 1 then ∑ j ∈ range (l - u + 1), uc a l e u j * G3 u j (l - u - j) (ke e) (vec (nx a)) x else 0
  split_ifs with r
  swap
  --> r : ¬u < l + 1
  --> ⊢ ∑ x_1 ∈ range (7 - u), gl u (ke e) (x.ofLp 0 - nx a 0) * (gl x_1 (ke e) (x.ofLp 1 - nx a 1) * (ucz a l e u x_1 * gl (l - u - x_1) (ke e) (x.ofLp 2 - nx a 2))) = 0
  · exact sum_eq_zero fun v _ => by rw [ucz, if_neg (by omega)]; /-> v : ℕ;  x✝ : v ∈ range (7 - u)  ⊢ gl u (ke e) (x.ofLp 0 - nx a 0) * (gl v (ke e) (x.ofLp 1 - nx a 1) * (0 * gl (l - u - v) (ke e) (x.ofLp 2 - nx a 2))) = 0 -/ simp
  --> r : u < l + 1
  --> ⊢ ∑ x_1 ∈ range (7 - u), gl u (ke e) (x.ofLp 0 - nx a 0) * (gl x_1 (ke e) (x.ofLp 1 - nx a 1) * (ucz a l e u x_1 * gl (l - u - x_1) (ke e) (x.ofLp 2 - nx a 2))) = ∑ j ∈ range (l - u + 1), uc a l e u j * G3 u j (l - u - j) (ke e) (vec (nx a)) x
  rw [cut (show l - u + 1 ≤ 7 - u by omega)]; refine sum_congr rfl fun v _ => ?_
  --> v : ℕ;  x✝ : v ∈ range (7 - u)
  --> ⊢ gl u (ke e) (x.ofLp 0 - nx a 0) * (gl v (ke e) (x.ofLp 1 - nx a 1) * (ucz a l e u v * gl (l - u - v) (ke e) (x.ofLp 2 - nx a 2))) = if v < l - u + 1 then uc a l e u v * G3 u v (l - u - v) (ke e) (vec (nx a)) x else 0
  split_ifs with t
  --> t : v < l - u + 1
  --> ⊢ gl u (ke e) (x.ofLp 0 - nx a 0) * (gl v (ke e) (x.ofLp 1 - nx a 1) * (ucz a l e u v * gl (l - u - v) (ke e) (x.ofLp 2 - nx a 2))) = uc a l e u v * G3 u v (l - u - v) (ke e) (vec (nx a)) x
  · rw [ucz, if_pos (by omega)]; simp [G3, vec]; /-> ⊢ gl u (ke e) (x.ofLp 0 - nx a 0) * (gl v (ke e) (x.ofLp 1 - nx a 1) * (uc a l e u v * …)) = uc a l e u v * (gl u (ke e) (x.ofLp 0 - nx a 0) * (gl v (ke e) (x.ofLp 1 - nx a 1) * gl (l - u - v) (ke e) (x.ofLp 2 - nx a 2))) -/ ring
  --> t : ¬v < l - u + 1
  --> ⊢ gl u (ke e) (x.ofLp 0 - nx a 0) * (gl v (ke e) (x.ofLp 1 - nx a 1) * (ucz a l e u v * gl (l - u - v) (ke e) (x.ofLp 2 - nx a 2))) = 0
  · rw [ucz, if_neg (by omega)]; /-> ⊢ gl u (ke e) (x.ofLp 0 - nx a 0) * (gl v (ke e) (x.ofLp 1 - nx a 1) * (0 * …)) = 0 -/ simp
lemma pdPh (k x) : pd (unit k) Ph x = ∑ a ∈ range 4, ∑ e ∈ range pn, pt a e * (-2 * pe e * (x k - vec (nx a) k) * gs (pe e) (vec (nx a)) x) := by
  unfold Ph; simp (disch := fun_prop) only [pd_sum, pd_const_mul]; /-> ⊢ ∑ x_1 ∈ range 4, ∑ x_2 ∈ range pn, pt x_1 x_2 * pd (unit k) (gs (pe x_2) (vec (nx x_1))) x = ∑ x_1 ∈ range 4, ∑ x_2 ∈ range pn, pt x_1 x_2 * (-2 * pe x_2 * (x.ofLp k - (vec (nx x_1)).ofLp k) * gs (pe x_2) (vec (nx x_1)) x) -/ simp only [pd_gs]
def UW (x : Space) := (1 + kap * Ph x)⁻¹ * (chem * Ph x - ion * (1 - kap * Ph x) - Uu x + Se x * (Ph x)⁻¹ / 2) + ((1 + kap * Ph x)⁻¹ * (Ph x)⁻¹) ^ 2 * gradSq Ph x / 8
structure XOK (x : Space) : Prop where
  p : 1 / 100 < Ph x
  k : kap * Ph x < 1
  g : gradSq Ph x < 1000000
  D : (Ph x)⁻¹ + kap < fD x
  P : fP x < 0.43038
  C : 0 < fC x
  s : 0 < fL x - (UW x + fV x) - 1 / fC x
  A : (fB x / fC x - (UW x + fV x)) ^ 2 < (fA x - UW x - fB x ^ 2 / fC x) * (fL x - (UW x + fV x) - 1 / fC x)
set_option maxHeartbeats 4000000 in
set_option maxRecDepth 20000 in
lemma xcell_ok (o : Ok) (kn15 : ∀ l < 7, kn l ≤ 15) (ke15 : ∀ e < 15, 1/30000 ≤ ke e) {q0 q1 q2} {x : Space} (p : Pt) (r0 : Rep (x 0) (xm 0 q0) (xh 0 q0) p.x) (r1 : Rep (x 1) (xm 1 q1) (xh 1 q1) p.y) (r2 : Rep (x 2) (xm 2 q2) (xh 2 q2) p.z) (h : xcell q0 q1 q2 = 1) : XOK x := by
  unfold xcell at h
  extract_lets -merge c0_ c0_n c0_r c0_t m1_ m1_b m1_r m1_c m1_a c1_ c1_n c1_r c1_t m2_ m2_b m2_r m2_c m2_a c2_ c2_n c2_r c2_t m3_ m3_b m3_r m3_c m3_a c3_ c3_n c3_r c3_t m4_ m4_b m4_r m4_c m4_a c4_ c4_n c4_r c4_t m5_ m5_b m5_r m5_c m5_a c5_ c5_n c5_r c5_t m6_ m6_b m6_r m6_c m6_a c6_ c6_n c6_r c6_t m7_ m7_b m7_r m7_c m7_a c7_ c7_n c7_r c7_t c8_ c8_n c8_r c8_t c9_ c9_n c9_r c9_t m10_ m10_b m10_r m10_c m10_a c10_ c10_n c10_r c10_t c11_ c11_n c11_r c11_t c12_ c12_n c12_r c12_t c13_ c13_n c13_r c13_t c14_ c14_n c14_r c14_t c15_ c15_n c15_r c15_t c16_ c16_n c16_r c16_t c17_ c17_n c17_r c17_t c18_ c18_n c18_r c18_t g19_ g19_0 g19_1 g19_2 c19_ c19_n c19_r c19_t c20_ c20_n c20_r c20_t c21_ c21_n c21_r c21_t c22_ c22_n c22_r c22_t c23_ c23_n c23_r c23_t g24_ g24_0 g24_1 g24_2 c24_ c24_n c24_r c24_t c25_ c25_n c25_r c25_t c26_ c26_n c26_r c26_t c27_ c27_n c27_r c27_t c28_ c28_n c28_r c28_t c29_ c29_n c29_r c29_t c30_ c30_n c30_r c30_t c31_ c31_n c31_r c31_t c32_ c32_n c32_r c32_t c33_ c33_n c33_r c33_t c34_ c34_n c34_r c34_t c35_ c35_n c35_r c35_t c36_ c36_n c36_r c36_t c37_ c37_n c37_r c37_t g38_ g38_0 g38_1 g38_2 c38_ c38_n c38_r c38_t c39_ c39_n c39_r c39_t c40_ c40_n c40_r c40_t c41_ c41_n c41_r c41_t c42_ c42_n c42_r c42_t c43_ c43_n c43_r c43_t c44_ c44_n c44_r c44_t c45_ c45_n c45_r c45_t c46_ c46_n c46_r c46_t c47_ c47_n c47_r c47_t c47_s c28_s c48_ c48_n c48_r c48_t c48_s c49_ c49_n c49_r c49_t c50_ c50_n c50_r c50_t c50_s c51_ c51_n c51_r c51_t c51_s c3_s c44_s c52_ c52_n c52_r c52_t c53_ c53_n c53_r c53_t c54_ c54_n c54_r c54_t c55_ c55_n c55_r c55_t c56_ c56_n c56_r c56_t c57_ c57_n c57_r c57_t c57_s at h
  --> c0_ : ℕ → ℕ → ℕ → ℝ;  c0_n : ℕ → ℝ;  c0_r : ℝ;  c0_t m1_ : ℕ → ℝ;  m1_b : ℕ → ℕ;  m1_r : ℕ → ℝ
  --> m1_c m1_a : ℕ → ℕ;  c1_ : ℕ → ℕ → ℕ → ℝ;  c1_n : ℕ → ℝ;  c1_r : ℝ;  c1_t m2_ : ℕ → ℝ;  m2_b : ℕ → ℕ
  --> m2_r : ℕ → ℝ;  m2_c m2_a : ℕ → ℕ;  c2_ : ℕ → ℕ → ℕ → ℝ;  c2_n : ℕ → ℝ;  c2_r : ℝ;  c2_t m3_ : ℕ → ℝ
  --> m3_b : ℕ → ℕ;  m3_r : ℕ → ℝ;  m3_c m3_a : ℕ → ℕ;  c3_ : ℕ → ℕ → ℕ → ℝ;  c3_n : ℕ → ℝ;  c3_r : ℝ
  --> c3_t m4_ : ℕ → ℝ;  m4_b : ℕ → ℕ;  m4_r : ℕ → ℝ;  m4_c m4_a : ℕ → ℕ;  c4_ : ℕ → ℕ → ℕ → ℝ
  --> c4_n : ℕ → ℝ;  c4_r : ℝ;  c4_t m5_ : ℕ → ℝ;  m5_b : ℕ → ℕ;  m5_r : ℕ → ℝ;  m5_c m5_a : ℕ → ℕ
  --> c5_ : ℕ → ℕ → ℕ → ℝ;  c5_n : ℕ → ℝ;  c5_r : ℝ;  c5_t m6_ : ℕ → ℝ;  m6_b : ℕ → ℕ;  m6_r : ℕ → ℝ
  --> m6_c m6_a : ℕ → ℕ;  c6_ : ℕ → ℕ → ℕ → ℝ;  c6_n : ℕ → ℝ;  c6_r : ℝ;  c6_t m7_ : ℕ → ℝ;  m7_b : ℕ → ℕ
  --> m7_r : ℕ → ℝ;  m7_c m7_a : ℕ → ℕ;  c7_ : ℕ → ℕ → ℕ → ℝ;  c7_n : ℕ → ℝ;  c7_r : ℝ;  c7_t : ℕ → ℝ
  --> c8_ : ℕ → ℕ → ℕ → ℝ;  c8_n : ℕ → ℝ;  c8_r : ℝ;  c8_t : ℕ → ℝ;  c9_ : ℕ → ℕ → ℕ → ℝ;  c9_n : ℕ → ℝ
  --> c9_r : ℝ;  c9_t : ℕ → ℝ;  m10_ : ℕ → ℕ → ℕ → ℕ → ℝ;  m10_b : ℕ → ℕ → ℕ → ℕ → ℕ
  --> m10_r : ℕ → ℕ → ℕ → ℕ → ℝ;  m10_c m10_a : ℕ → ℕ → ℕ → ℕ → ℕ;  c10_ : ℕ → ℕ → ℕ → ℝ;  c10_n : ℕ → ℝ
  --> c10_r : ℝ;  c10_t : ℕ → ℝ;  c11_ : ℕ → ℕ → ℕ → ℝ;  c11_n : ℕ → ℝ;  c11_r : ℝ;  c11_t : ℕ → ℝ
  --> c12_ : ℕ → ℕ → ℕ → ℝ;  c12_n : ℕ → ℝ;  c12_r : ℝ;  c12_t : ℕ → ℝ;  c13_ : ℕ → ℕ → ℕ → ℝ
  --> c13_n : ℕ → ℝ;  c13_r : ℝ;  c13_t : ℕ → ℝ;  c14_ : ℕ → ℕ → ℕ → ℝ;  c14_n : ℕ → ℝ;  c14_r : ℝ
  --> c14_t : ℕ → ℝ;  c15_ : ℕ → ℕ → ℕ → ℝ;  c15_n : ℕ → ℝ;  c15_r : ℝ;  c15_t : ℕ → ℝ
  --> c16_ : ℕ → ℕ → ℕ → ℝ;  c16_n : ℕ → ℝ;  c16_r : ℝ;  c16_t : ℕ → ℝ;  c17_ : ℕ → ℕ → ℕ → ℝ
  --> c17_n : ℕ → ℝ;  c17_r : ℝ;  c17_t : ℕ → ℝ;  c18_ : ℕ → ℕ → ℕ → ℝ;  c18_n : ℕ → ℝ;  c18_r : ℝ
  --> c18_t : ℕ → ℝ;  g19_ g19_0 g19_1 g19_2 c19_ : ℕ → ℕ → ℕ → ℝ;  c19_n : ℕ → ℝ;  c19_r : ℝ
  --> c19_t : ℕ → ℝ;  c20_ : ℕ → ℕ → ℕ → ℝ;  c20_n : ℕ → ℝ;  c20_r : ℝ;  c20_t : ℕ → ℝ
  --> c21_ : ℕ → ℕ → ℕ → ℝ;  c21_n : ℕ → ℝ;  c21_r : ℝ;  c21_t : ℕ → ℝ;  c22_ : ℕ → ℕ → ℕ → ℝ
  --> c22_n : ℕ → ℝ;  c22_r : ℝ;  c22_t : ℕ → ℝ;  c23_ : ℕ → ℕ → ℕ → ℝ;  c23_n : ℕ → ℝ;  c23_r : ℝ
  --> c23_t : ℕ → ℝ;  g24_ g24_0 g24_1 g24_2 c24_ : ℕ → ℕ → ℕ → ℝ;  c24_n : ℕ → ℝ;  c24_r : ℝ
  --> c24_t : ℕ → ℝ;  c25_ : ℕ → ℕ → ℕ → ℝ;  c25_n : ℕ → ℝ;  c25_r : ℝ;  c25_t : ℕ → ℝ
  --> c26_ : ℕ → ℕ → ℕ → ℝ;  c26_n : ℕ → ℝ;  c26_r : ℝ;  c26_t : ℕ → ℝ;  c27_ : ℕ → ℕ → ℕ → ℝ
  --> c27_n : ℕ → ℝ;  c27_r : ℝ;  c27_t : ℕ → ℝ;  c28_ : ℕ → ℕ → ℕ → ℝ;  c28_n : ℕ → ℝ;  c28_r : ℝ
  --> c28_t : ℕ → ℝ;  c29_ : ℕ → ℕ → ℕ → ℝ;  c29_n : ℕ → ℝ;  c29_r : ℝ;  c29_t : ℕ → ℝ
  --> c30_ : ℕ → ℕ → ℕ → ℝ;  c30_n : ℕ → ℝ;  c30_r : ℝ;  c30_t : ℕ → ℝ;  c31_ : ℕ → ℕ → ℕ → ℝ
  --> c31_n : ℕ → ℝ;  c31_r : ℝ;  c31_t : ℕ → ℝ;  c32_ : ℕ → ℕ → ℕ → ℝ;  c32_n : ℕ → ℝ;  c32_r : ℝ
  --> c32_t : ℕ → ℝ;  c33_ : ℕ → ℕ → ℕ → ℝ;  c33_n : ℕ → ℝ;  c33_r : ℝ;  c33_t : ℕ → ℝ
  --> c34_ : ℕ → ℕ → ℕ → ℝ;  c34_n : ℕ → ℝ;  c34_r : ℝ;  c34_t : ℕ → ℝ;  c35_ : ℕ → ℕ → ℕ → ℝ
  --> c35_n : ℕ → ℝ;  c35_r : ℝ;  c35_t : ℕ → ℝ;  c36_ : ℕ → ℕ → ℕ → ℝ;  c36_n : ℕ → ℝ;  c36_r : ℝ
  --> c36_t : ℕ → ℝ;  c37_ : ℕ → ℕ → ℕ → ℝ;  c37_n : ℕ → ℝ;  c37_r : ℝ;  c37_t : ℕ → ℝ
  --> g38_ g38_0 g38_1 g38_2 c38_ : ℕ → ℕ → ℕ → ℝ;  c38_n : ℕ → ℝ;  c38_r : ℝ;  c38_t : ℕ → ℝ
  --> c39_ : ℕ → ℕ → ℕ → ℝ;  c39_n : ℕ → ℝ;  c39_r : ℝ;  c39_t : ℕ → ℝ;  c40_ : ℕ → ℕ → ℕ → ℝ
  --> c40_n : ℕ → ℝ;  c40_r : ℝ;  c40_t : ℕ → ℝ;  c41_ : ℕ → ℕ → ℕ → ℝ;  c41_n : ℕ → ℝ;  c41_r : ℝ
  --> c41_t : ℕ → ℝ;  c42_ : ℕ → ℕ → ℕ → ℝ;  c42_n : ℕ → ℝ;  c42_r : ℝ;  c42_t : ℕ → ℝ
  --> c43_ : ℕ → ℕ → ℕ → ℝ;  c43_n : ℕ → ℝ;  c43_r : ℝ;  c43_t : ℕ → ℝ;  c44_ : ℕ → ℕ → ℕ → ℝ
  --> c44_n : ℕ → ℝ;  c44_r : ℝ;  c44_t : ℕ → ℝ;  c45_ : ℕ → ℕ → ℕ → ℝ;  c45_n : ℕ → ℝ;  c45_r : ℝ
  --> c45_t : ℕ → ℝ;  c46_ : ℕ → ℕ → ℕ → ℝ;  c46_n : ℕ → ℝ;  c46_r : ℝ;  c46_t : ℕ → ℝ
  --> c47_ : ℕ → ℕ → ℕ → ℝ;  c47_n : ℕ → ℝ;  c47_r : ℝ;  c47_t : ℕ → ℝ;  c47_s c28_s : ℝ
  --> c48_ : ℕ → ℕ → ℕ → ℝ;  c48_n : ℕ → ℝ;  c48_r : ℝ;  c48_t : ℕ → ℝ;  c48_s : ℝ;  c49_ : ℕ → ℕ → ℕ → ℝ
  --> c49_n : ℕ → ℝ;  c49_r : ℝ;  c49_t : ℕ → ℝ;  c50_ : ℕ → ℕ → ℕ → ℝ;  c50_n : ℕ → ℝ;  c50_r : ℝ
  --> c50_t : ℕ → ℝ;  c50_s : ℝ;  c51_ : ℕ → ℕ → ℕ → ℝ;  c51_n : ℕ → ℝ;  c51_r : ℝ;  c51_t : ℕ → ℝ
  --> c51_s c3_s c44_s : ℝ;  c52_ : ℕ → ℕ → ℕ → ℝ;  c52_n : ℕ → ℝ;  c52_r : ℝ;  c52_t : ℕ → ℝ
  --> c53_ : ℕ → ℕ → ℕ → ℝ;  c53_n : ℕ → ℝ;  c53_r : ℝ;  c53_t : ℕ → ℝ;  c54_ : ℕ → ℕ → ℕ → ℝ
  --> c54_n : ℕ → ℝ;  c54_r : ℝ;  c54_t : ℕ → ℝ;  c55_ : ℕ → ℕ → ℕ → ℝ;  c55_n : ℕ → ℝ;  c55_r : ℝ
  --> c55_t : ℕ → ℝ;  c56_ : ℕ → ℕ → ℕ → ℝ;  c56_n : ℕ → ℝ;  c56_r : ℝ;  c56_t : ℕ → ℝ
  --> c57_ : ℕ → ℕ → ℕ → ℝ;  c57_n : ℕ → ℝ;  c57_r : ℝ;  c57_t : ℕ → ℝ;  c57_s : ℝ
  obtain ⟨k0, h0_⟩ := ite1 h
  --> k0 : 0 < c8_ 0 0 0 - c8_t 1
  obtain ⟨k1, h1_⟩ := ite1 h0_
  --> k1 : 0 < c23_ 0 0 0 - c23_t 1
  obtain ⟨k2, h2_⟩ := ite1 h1_
  --> k2 : 0 < c3_ 0 0 0 - c3_t 1
  obtain ⟨k3, h3_⟩ := ite1 h2_
  --> k3 : 0 < c47_ 0 0 0 - c47_t 1 ∨ ∀ f < 5, ∀ g < 5, ∀ k < 5, c47_s < ∑ d ∈ range 5, ∑ i ∈ range (d + 1), ∑ j ∈ range (d - i + 1), c47_ d i j * nodes f g k d i j
  obtain ⟨k4, h4_⟩ := ite1 h3_
  --> k4 : 0 < c28_ 0 0 0 - c28_t 1 ∨ ∀ f < 5, ∀ g < 5, ∀ k < 5, c28_s < ∑ d ∈ range 5, ∑ i ∈ range (d + 1), ∑ j ∈ range (d - i + 1), c28_ d i j * nodes f g k d i j
  obtain ⟨k5, h5_⟩ := ite1 h4_
  --> k5 : 0 < c48_ 0 0 0 - c48_t 1 ∨ ∀ f < 5, ∀ g < 5, ∀ k < 5, c48_s < ∑ d ∈ range 5, ∑ i ∈ range (d + 1), ∑ j ∈ range (d - i + 1), c48_ d i j * nodes f g k d i j
  obtain ⟨k6, h6_⟩ := ite1 h5_
  --> k6 : 0 < c50_ 0 0 0 - c50_t 1 ∨ ∀ f < 5, ∀ g < 5, ∀ k < 5, c50_s < ∑ d ∈ range 5, ∑ i ∈ range (d + 1), ∑ j ∈ range (d - i + 1), c50_ d i j * nodes f g k d i j
  obtain ⟨k7, h7_⟩ := ite1 h6_
  --> k7 : 0 < c51_ 0 0 0 - c51_t 1 ∨ ∀ f < 5, ∀ g < 5, ∀ k < 5, c51_s < ∑ d ∈ range 5, ∑ i ∈ range (d + 1), ∑ j ∈ range (d - i + 1), c51_ d i j * nodes f g k d i j
  obtain ⟨k8, h8_⟩ := ite1 h7_
  --> k8 : 0 < c3_ 0 0 0 - c3_t 1 ∨ ∀ f < 5, ∀ g < 5, ∀ k < 5, c3_s < ∑ d ∈ range 5, ∑ i ∈ range (d + 1), ∑ j ∈ range (d - i + 1), c3_ d i j * nodes f g k d i j
  --> h8_ : (if 0 < c44_ 0 0 0 - c44_t 1 ∨ ∀ f < 5, ∀ g < 5, ∀ k < 5, c44_s < ∑ d ∈ range 5, ∑ i ∈ range (d + 1), ∑ j ∈ range (d - i + 1), c44_ d i j * nodes f g k d i j then if 0 < c57_ 0 0 0 - c57_t 1 ∨ ∀ f < 5, ∀ g < 5, ∀ k < 5, c57_s < ∑ d ∈ range 5, ∑ i ∈ range (d + 1), ∑ j ∈ range (d - i + 1), c57_ d i j * nodes f g k d i j then 1 else 0 else 0) = 1
  obtain ⟨k9, h9_⟩ := ite1 h8_
  --> k9 : 0 < c44_ 0 0 0 - c44_t 1 ∨ ∀ f < 5, ∀ g < 5, ∀ k < 5, c44_s < ∑ d ∈ range 5, ∑ i ∈ range (d + 1), ∑ j ∈ range (d - i + 1), c44_ d i j * nodes f g k d i j
  --> h9_ : (if 0 < c57_ 0 0 0 - c57_t 1 ∨ ∀ f < 5, ∀ g < 5, ∀ k < 5, c57_s < ∑ d ∈ range 5, ∑ i ∈ range (d + 1), ∑ j ∈ range (d - i + 1), c57_ d i j * nodes f g k d i j then 1 else 0) = 1
  obtain ⟨k10, h10_⟩ := ite1 h9_
  --> k10 : 0 < c57_ 0 0 0 - c57_t 1 ∨ ∀ f < 5, ∀ g < 5, ∀ k < 5, c57_s < ∑ d ∈ range 5, ∑ i ∈ range (d + 1), ∑ j ∈ range (d - i + 1), c57_ d i j * nodes f g k d i j
  --> h10_ : 1 = 1
  clear h
  have v0 (c) : vec c 0 = c 0 := rfl
  have v1 (c) : vec c 1 = c 1 := rfl
  have v2 (c) : vec c 2 = c 2 := rfl
  have hc0_ : TM p _ c0_ c0_r := TM.one p
  --> hc0_ : TM p 1 c0_ c0_r
  have hc1_ : TM p (fA x) c1_ c1_r := by
    have := TM.mk (TM.sum (n := An) fun t ht => TM.skipc (Ac t) (p := p) (m1_c t) (m1_b t) (atomf_ok (o.A t ht 0 (by simp)) r0) (atomf_ok (o.A t ht 1 (by simp)) r1) (atomf_ok (o.A t ht 2 (by simp)) r2))
    exact this.eq (by (try simp only [fA, fB, fC, fD, fP, fV, fL, GS, Ph, Se, ← G3_0]); /-> ⊢ ∑ x_1 ∈ range An, Ac x_1 * (gl 0 (Ae x_1) (x.ofLp 0 - Ax x_1 0) * (gl 0 (Ae x_1) (x.ofLp 1 - Ax x_1 1) * gl 0 (Ae x_1) (x.ofLp 2 - Ax x_1 2))) = ∑ x_1 ∈ range An, Ac x_1 * G3 0 0 0 (Ae x_1) (vec (Ax x_1)) x -/ rfl)
  have hc2_ : TM p (fB x) c2_ c2_r := by
    have := TM.mk (TM.sum (n := Bn) fun t ht => TM.skipc (Bc t) (p := p) (m2_c t) (m2_b t) (atomf_ok (o.B t ht 0 (by simp)) r0) (atomf_ok (o.B t ht 1 (by simp)) r1) (atomf_ok (o.B t ht 2 (by simp)) r2))
    exact this.eq (by (try simp only [fA, fB, fC, fD, fP, fV, fL, GS, Ph, Se, ← G3_0]); /-> ⊢ ∑ x_1 ∈ range Bn, Bc x_1 * (gl 0 (Be x_1) (x.ofLp 0 - Bx x_1 0) * (gl 0 (Be x_1) (x.ofLp 1 - Bx x_1 1) * gl 0 (Be x_1) (x.ofLp 2 - Bx x_1 2))) = ∑ x_1 ∈ range Bn, Bc x_1 * G3 0 0 0 (Be x_1) (vec (Bx x_1)) x -/ rfl)
  have hc3_ : TM p (fC x) c3_ c3_r := by
    have := TM.mk (TM.sum (n := Cn) fun t ht => TM.skipc (Cc t) (p := p) (m3_c t) (m3_b t) (atomf_ok (o.C t ht 0 (by simp)) r0) (atomf_ok (o.C t ht 1 (by simp)) r1) (atomf_ok (o.C t ht 2 (by simp)) r2))
    exact this.eq (by (try simp only [fA, fB, fC, fD, fP, fV, fL, GS, Ph, Se, ← G3_0]); /-> ⊢ ∑ x_1 ∈ range Cn, Cc x_1 * (gl 0 (Ce x_1) (x.ofLp 0 - Cx x_1 0) * (gl 0 (Ce x_1) (x.ofLp 1 - Cx x_1 1) * gl 0 (Ce x_1) (x.ofLp 2 - Cx x_1 2))) = ∑ x_1 ∈ range Cn, Cc x_1 * G3 0 0 0 (Ce x_1) (vec (Cx x_1)) x -/ rfl)
  have hc4_ : TM p (fD x) c4_ c4_r := by
    have := TM.mk (TM.sum (n := Dn) fun t ht => TM.skipc (Dc t) (p := p) (m4_c t) (m4_b t) (atomf_ok (o.D t ht 0 (by simp)) r0) (atomf_ok (o.D t ht 1 (by simp)) r1) (atomf_ok (o.D t ht 2 (by simp)) r2))
    exact this.eq (by (try simp only [fA, fB, fC, fD, fP, fV, fL, GS, Ph, Se, ← G3_0]); /-> ⊢ ∑ x_1 ∈ range Dn, Dc x_1 * (gl 0 (De x_1) (x.ofLp 0 - Dx x_1 0) * (gl 0 (De x_1) (x.ofLp 1 - Dx x_1 1) * gl 0 (De x_1) (x.ofLp 2 - Dx x_1 2))) = ∑ x_1 ∈ range Dn, Dc x_1 * G3 0 0 0 (De x_1) (vec (Dx x_1)) x -/ rfl)
  have hc5_ : TM p (fP x) c5_ c5_r := by
    have := TM.mk (TM.sum (n := Pn) fun t ht => TM.skipc (Pc t) (p := p) (m5_c t) (m5_b t) (atomf_ok (o.P t ht 0 (by simp)) r0) (atomf_ok (o.P t ht 1 (by simp)) r1) (atomf_ok (o.P t ht 2 (by simp)) r2))
    exact this.eq (by (try simp only [fA, fB, fC, fD, fP, fV, fL, GS, Ph, Se, ← G3_0]); /-> ⊢ ∑ x_1 ∈ range Pn, Pc x_1 * (gl 0 (Pe x_1) (x.ofLp 0 - Px x_1 0) * (gl 0 (Pe x_1) (x.ofLp 1 - Px x_1 1) * gl 0 (Pe x_1) (x.ofLp 2 - Px x_1 2))) = ∑ x_1 ∈ range Pn, Pc x_1 * G3 0 0 0 (Pe x_1) (vec (Px x_1)) x -/ rfl)
  have hc6_ : TM p (fV x) c6_ c6_r := by
    have := TM.mk (TM.sum (n := Vn_) fun t ht => TM.skipc (Vc t) (p := p) (m6_c t) (m6_b t) (atomf_ok (o.V t ht 0 (by simp)) r0) (atomf_ok (o.V t ht 1 (by simp)) r1) (atomf_ok (o.V t ht 2 (by simp)) r2))
    exact this.eq (by (try simp only [fA, fB, fC, fD, fP, fV, fL, GS, Ph, Se, ← G3_0]); /-> ⊢ ∑ x_1 ∈ range Vn_, Vc x_1 * (gl 0 (Ve x_1) (x.ofLp 0 - Vx x_1 0) * (gl 0 (Ve x_1) (x.ofLp 1 - Vx x_1 1) * gl 0 (Ve x_1) (x.ofLp 2 - Vx x_1 2))) = ∑ x_1 ∈ range Vn_, Vc x_1 * G3 0 0 0 (Ve x_1) (vec (Vx x_1)) x -/ rfl)
  have hc7_ : TM p (fL x) c7_ c7_r := by
    have := TM.mk (TM.sum (n := Pn) fun t ht => TM.skipc (Lc t) (p := p) (m7_c t) (m7_b t) (atomf_ok (o.P t ht 0 (by simp)) r0) (atomf_ok (o.P t ht 1 (by simp)) r1) (atomf_ok (o.P t ht 2 (by simp)) r2))
    exact this.eq (by (try simp only [fA, fB, fC, fD, fP, fV, fL, GS, Ph, Se, ← G3_0]); /-> ⊢ ∑ x_1 ∈ range Pn, Lc x_1 * (gl 0 (Pe x_1) (x.ofLp 0 - Px x_1 0) * (gl 0 (Pe x_1) (x.ofLp 1 - Px x_1 1) * gl 0 (Pe x_1) (x.ofLp 2 - Px x_1 2))) = ∑ x_1 ∈ range Pn, Lc x_1 * G3 0 0 0 (Pe x_1) (vec (Px x_1)) x -/ rfl)
  have hc8_ : TM p (Ph x) c8_ c8_r := by
    have := TM.mk (TM.sum (n := 4) fun a ha => TM.sum (n := pn) fun e he => (TM.sep (p := p) (at0 (o.p e he) (o.n a ha 0 (by simp)) r0) (at0 (o.p e he) (o.n a ha 1 (by simp)) r1) (at0 (o.p e he) (o.n a ha 2 (by simp)) r2)).smul (pt a e))
    exact this.eq (by (try simp only [fA, fB, fC, fD, fP, fV, fL, GS, Ph, Se, ← G3_0]); /-> ⊢ ∑ x_1 ∈ range 4, ∑ x_2 ∈ range pn, pt x_1 x_2 * (gl 0 (pe x_2) (x.ofLp 0 - nx x_1 0) * (gl 0 (pe x_2) (x.ofLp 1 - nx x_1 1) * gl 0 (pe x_2) (x.ofLp 2 - nx x_1 2))) = ∑ x_1 ∈ range 4, ∑ x_2 ∈ range pn, pt x_1 x_2 * G3 0 0 0 (pe x_2) (vec (nx x_1)) x -/ rfl)
  have hc9_ : TM p (Se x) c9_ c9_r := by
    have := TM.mk (TM.sum (n := 4) fun a ha => TM.sum (n := sn) fun e he => (TM.sep (p := p) (at0 (o.s e he) (o.n a ha 0 (by simp)) r0) (at0 (o.s e he) (o.n a ha 1 (by simp)) r1) (at0 (o.s e he) (o.n a ha 2 (by simp)) r2)).smul (st a e))
    exact this.eq (by (try simp only [fA, fB, fC, fD, fP, fV, fL, GS, Ph, Se, ← G3_0]); /-> ⊢ ∑ x_1 ∈ range 4, ∑ x_2 ∈ range sn, st x_1 x_2 * (gl 0 (se x_2) (x.ofLp 0 - nx x_1 0) * (gl 0 (se x_2) (x.ofLp 1 - nx x_1 1) * gl 0 (se x_2) (x.ofLp 2 - nx x_1 2))) = ∑ x_1 ∈ range 4, ∑ x_2 ∈ range sn, st x_1 x_2 * G3 0 0 0 (se x_2) (vec (nx x_1)) x -/ rfl)
  have hc10_ : TM p (Uu x) c10_ c10_r := by
    have := TM.mk (TM.sum (n := 4) fun a ha => TM.sum (n := 15) fun e he => TM.sum (n := 7) fun u hu => TM.sum (n := 7 - u) fun v hv => TM.skip (p := p) (m10_c a e u v) (m10_b a e u v) (atomf_ok (l := u) ⟨o.n a ha 0 (by simp), .inr ⟨ke15 e he, by omega⟩⟩ r0) (atomf_ok (l := v) ⟨o.n a ha 1 (by simp), .inr ⟨ke15 e he, by omega⟩⟩ r1) (T1.sum (n := 7) (c := fun l => ucz a l e u v) fun l hl => (atomf_ok (l := l - u - v) ⟨o.n a ha 2 (by simp), .inr ⟨ke15 e he, by omega⟩⟩ r2)))
    exact this.eq (by exact Uu_eq kn15 x)
  have hc11_ : TM p (pd (unit 0) Ph x) c11_ c11_r := by
    have := TM.mk (TM.sum (n := 4) fun a ha => TM.sum (n := pn) fun e he => (TM.sep (p := p) (atg o ha he (by simp) r0) (at0 (o.p e he) (o.n a ha 1 (by simp)) r1) (at0 (o.p e he) (o.n a ha 2 (by simp)) r2)).smul (-2 * pe e * pt a e))
    exact this.eq (by rw [pdPh]; refine sum_congr rfl fun a _ => sum_congr rfl fun e _ => ?_; split_ifs with z; (simp [z]); /-> a : ℕ;  x✝¹ : a ∈ range 4;  e : ℕ;  x✝ : e ∈ range pn;  z : ¬pe e = 0  ⊢ -2 * pe e * pt a e * (gl 1 (pe e) (x.ofLp 0 - nx a 0) * (gl 0 (pe e) (x.ofLp 1 - nx a 1) * gl 0 (pe e) (x.ofLp 2 - nx a 2))) = pt a e * (-2 * pe e * (x.ofLp 0 - (vec (nx a)).ofLp 0) * gs (pe e) (vec (nx a)) x) -/ (simp only [← G3_0, G3, gl, v0, v1, v2]; ring))
  have hc12_ : TM p (pd (unit 1) Ph x) c12_ c12_r := by
    have := TM.mk (TM.sum (n := 4) fun a ha => TM.sum (n := pn) fun e he => (TM.sep (p := p) (at0 (o.p e he) (o.n a ha 0 (by simp)) r0) (atg o ha he (by simp) r1) (at0 (o.p e he) (o.n a ha 2 (by simp)) r2)).smul (-2 * pe e * pt a e))
    exact this.eq (by rw [pdPh]; refine sum_congr rfl fun a _ => sum_congr rfl fun e _ => ?_; split_ifs with z; (simp [z]); /-> a : ℕ;  x✝¹ : a ∈ range 4;  e : ℕ;  x✝ : e ∈ range pn;  z : ¬pe e = 0  ⊢ -2 * pe e * pt a e * (gl 0 (pe e) (x.ofLp 0 - nx a 0) * (gl 1 (pe e) (x.ofLp 1 - nx a 1) * gl 0 (pe e) (x.ofLp 2 - nx a 2))) = pt a e * (-2 * pe e * (x.ofLp 1 - (vec (nx a)).ofLp 1) * gs (pe e) (vec (nx a)) x) -/ (simp only [← G3_0, G3, gl, v0, v1, v2]; ring))
  have hc13_ : TM p (pd (unit 2) Ph x) c13_ c13_r := by
    have := TM.mk (TM.sum (n := 4) fun a ha => TM.sum (n := pn) fun e he => (TM.sep (p := p) (at0 (o.p e he) (o.n a ha 0 (by simp)) r0) (at0 (o.p e he) (o.n a ha 1 (by simp)) r1) (atg o ha he (by simp) r2)).smul (-2 * pe e * pt a e))
    exact this.eq (by rw [pdPh]; refine sum_congr rfl fun a _ => sum_congr rfl fun e _ => ?_; split_ifs with z; (simp [z]); /-> a : ℕ;  x✝¹ : a ∈ range 4;  e : ℕ;  x✝ : e ∈ range pn;  z : ¬pe e = 0  ⊢ -2 * pe e * pt a e * (gl 0 (pe e) (x.ofLp 0 - nx a 0) * (gl 0 (pe e) (x.ofLp 1 - nx a 1) * gl 1 (pe e) (x.ofLp 2 - nx a 2))) = pt a e * (-2 * pe e * (x.ofLp 2 - (vec (nx a)).ofLp 2) * gs (pe e) (vec (nx a)) x) -/ (simp only [← G3_0, G3, gl, v0, v1, v2]; ring))
  have hc14_ : TM p _ c14_ c14_r := hc11_.mul hc11_
  --> hc14_ : TM p (pd (unit 0) Ph x * pd (unit 0) Ph x) c14_ c14_r
  have hc15_ : TM p _ c15_ c15_r := hc12_.mul hc12_
  --> hc15_ : TM p (pd (unit 1) Ph x * pd (unit 1) Ph x) c15_ c15_r
  have hc16_ : TM p _ c16_ c16_r := hc14_.lin (1) hc15_ (1)
  --> hc16_ : TM p (1 * (pd (unit 0) Ph x * pd (unit 0) Ph x) + 1 * (pd (unit 1) Ph x * pd (unit 1) Ph x)) c16_ c16_r
  have hc17_ : TM p _ c17_ c17_r := hc13_.mul hc13_
  --> hc17_ : TM p (pd (unit 2) Ph x * pd (unit 2) Ph x) c17_ c17_r
  have hc18_ : TM p _ c18_ c18_r := hc16_.lin (1) hc17_ (1)
  --> hc18_ : TM p (1 * (1 * (pd (unit 0) Ph x * pd (unit 0) Ph x) + 1 * (pd (unit 1) Ph x * pd (unit 1) Ph x)) + 1 * (pd (unit 2) Ph x * pd (unit 2) Ph x)) c18_ c18_r
  have hc19_ : TM p _ c19_ c19_r := TM.self p c19_
  --> hc19_ : TM p (∑ d ∈ range 5, Hm p c19_ d) c19_ c19_r
  have hc20_ : TM p _ c20_ c20_r := hc8_.mul hc19_
  --> hc20_ : TM p (Ph x * ∑ d ∈ range 5, Hm p c19_ d) c20_ c20_r
  have hc21_ : TM p _ c21_ c21_r := hc20_.lin (1) hc0_ (-1)
  --> hc21_ : TM p (1 * (Ph x * ∑ d ∈ range 5, Hm p c19_ d) + -1 * 1) c21_ c21_r
  have hc22_ : TM p _ c22_ c22_r := TM.inv (b := c19_) hc8_ k0 hc21_
  --> hc22_ : TM p (1 / Ph x) c22_ c22_r
  have hc23_ : TM p _ c23_ c23_r := hc0_.lin (1) hc8_ (kap)
  --> hc23_ : TM p (1 * 1 + kap * Ph x) c23_ c23_r
  have hc24_ : TM p _ c24_ c24_r := TM.self p c24_
  --> hc24_ : TM p (∑ d ∈ range 5, Hm p c24_ d) c24_ c24_r
  have hc25_ : TM p _ c25_ c25_r := hc23_.mul hc24_
  --> hc25_ : TM p ((1 * 1 + kap * Ph x) * ∑ d ∈ range 5, Hm p c24_ d) c25_ c25_r
  have hc26_ : TM p _ c26_ c26_r := hc25_.lin (1) hc0_ (-1)
  --> hc26_ : TM p (1 * ((1 * 1 + kap * Ph x) * ∑ d ∈ range 5, Hm p c24_ d) + -1 * 1) c26_ c26_r
  have hc27_ : TM p _ c27_ c27_r := TM.inv (b := c24_) hc23_ k1 hc26_
  --> hc27_ : TM p (1 / (1 * 1 + kap * Ph x)) c27_ c27_r
  have hc28_ : TM p _ c28_ c28_r := hc0_.lin (1) hc8_ (-kap)
  --> hc28_ : TM p (1 * 1 + -kap * Ph x) c28_ c28_r
  have hc29_ : TM p _ c29_ c29_r := hc27_.mul hc22_
  --> hc29_ : TM p (1 / (1 * 1 + kap * Ph x) * (1 / Ph x)) c29_ c29_r
  have hc30_ : TM p _ c30_ c30_r := hc8_.lin (chem) hc28_ (-ion)
  --> hc30_ : TM p (chem * Ph x + -ion * (1 * 1 + -kap * Ph x)) c30_ c30_r
  have hc31_ : TM p _ c31_ c31_r := hc9_.mul hc22_
  --> hc31_ : TM p (Se x * (1 / Ph x)) c31_ c31_r
  have hc32_ : TM p _ c32_ c32_r := hc10_.lin (-1) hc31_ (1 / 2)
  --> hc32_ : TM p (-1 * Uu x + 1 / 2 * (Se x * (1 / Ph x))) c32_ c32_r
  have hc33_ : TM p _ c33_ c33_r := hc30_.lin (1) hc32_ (1)
  --> hc33_ : TM p (1 * (chem * Ph x + -ion * (1 * 1 + -kap * Ph x)) + 1 * (-1 * Uu x + 1 / 2 * (Se x * (1 / Ph x)))) c33_ c33_r
  have hc34_ : TM p _ c34_ c34_r := hc27_.mul hc33_
  --> hc34_ : TM p (1 / (1 * 1 + kap * Ph x) * (1 * (chem * Ph x + -ion * (1 * 1 + -kap * Ph x)) + 1 * (-1 * Uu x + 1 / 2 * (Se x * (1 / Ph x))))) c34_ c34_r
  have hc35_ : TM p _ c35_ c35_r := hc29_.mul hc29_
  --> hc35_ : TM p (1 / (1 * 1 + kap * Ph x) * (1 / Ph x) * (1 / (1 * 1 + kap * Ph x) * (1 / Ph x))) c35_ c35_r
  have hc36_ : TM p _ c36_ c36_r := hc35_.mul hc18_
  --> hc36_ : TM p (1 / (1 * 1 + kap * Ph x) * (1 / Ph x) * (1 / (1 * 1 + kap * Ph x) * (1 / Ph x)) * (1 * (1 * (pd (unit 0) Ph x * pd (unit 0) Ph x) + 1 * (pd (unit 1) Ph x * pd (unit 1) Ph x)) + 1 * (pd (unit 2) Ph x * pd (unit 2) Ph x))) c36_ c36_r
  have hc37_ : TM p _ c37_ c37_r := hc34_.lin (1) hc36_ (1 / 8)
  --> hc37_ : TM p (1 * (1 / (1 * 1 + kap * Ph x) * (1 * (chem * Ph x + -ion * (1 * 1 + -kap * Ph x)) + 1 * (-1 * Uu x + 1 / 2 * (Se x * (1 / Ph x))))) + 1 / 8 * (1 / (1 * 1 + kap * Ph x) * (1 / Ph x) * (1 / (1 * 1 + kap * Ph x) * (1 / Ph x)) * (1 * (1 * (pd (unit 0) Ph x * pd (unit 0) Ph x) + 1 * (pd (unit 1) Ph x * pd (unit 1) Ph x)) + 1 * (pd (unit 2) Ph x * pd (unit 2) Ph x)))) c37_ c37_r
  have hc38_ : TM p _ c38_ c38_r := TM.self p c38_
  --> hc38_ : TM p (∑ d ∈ range 5, Hm p c38_ d) c38_ c38_r
  have hc39_ : TM p _ c39_ c39_r := hc3_.mul hc38_
  --> hc39_ : TM p (fC x * ∑ d ∈ range 5, Hm p c38_ d) c39_ c39_r
  have hc40_ : TM p _ c40_ c40_r := hc39_.lin (1) hc0_ (-1)
  --> hc40_ : TM p (1 * (fC x * ∑ d ∈ range 5, Hm p c38_ d) + -1 * 1) c40_ c40_r
  replace hc37_ := hc37_.eq (w := UW x) (by simp only [UW, gradSq, Fin.sum_univ_three, one_mul]; ring)
  --> hc37_ : TM p (UW x) c37_ c37_r
  have hc41_ : TM p _ c41_ c41_r := TM.inv (b := c38_) hc3_ k2 hc40_
  --> hc41_ : TM p (1 / fC x) c41_ c41_r
  have hc42_ : TM p _ c42_ c42_r := hc37_.lin (1) hc6_ (1)
  --> hc42_ : TM p (1 * UW x + 1 * fV x) c42_ c42_r
  have hc43_ : TM p _ c43_ c43_r := hc7_.lin (1) hc42_ (-1)
  --> hc43_ : TM p (1 * fL x + -1 * (1 * UW x + 1 * fV x)) c43_ c43_r
  have hc44_ : TM p _ c44_ c44_r := hc43_.lin (1) hc41_ (-1)
  --> hc44_ : TM p (1 * (1 * fL x + -1 * (1 * UW x + 1 * fV x)) + -1 * (1 / fC x)) c44_ c44_r
  have hc45_ : TM p _ c45_ c45_r := hc2_.mul hc41_
  --> hc45_ : TM p (fB x * (1 / fC x)) c45_ c45_r
  have hc46_ : TM p _ c46_ c46_r := hc45_.lin (1) hc42_ (-1)
  --> hc46_ : TM p (1 * (fB x * (1 / fC x)) + -1 * (1 * UW x + 1 * fV x)) c46_ c46_r
  have hc47_ : TM p _ c47_ c47_r := hc8_.lin (100) hc0_ (-1)
  --> hc47_ : TM p (100 * Ph x + -1 * 1) c47_ c47_r
  have g1 := hc47_.pos k3
  --> g1 : 0 < 100 * Ph x + -1 * 1
  have g2 := hc28_.pos k4
  --> g2 : 0 < 1 * 1 + -kap * Ph x
  have hc48_ : TM p _ c48_ c48_r := hc0_.lin (1000000) hc18_ (-1)
  --> hc48_ : TM p (1000000 * 1 + -1 * (1 * (1 * (pd (unit 0) Ph x * pd (unit 0) Ph x) + 1 * (pd (unit 1) Ph x * pd (unit 1) Ph x)) + 1 * (pd (unit 2) Ph x * pd (unit 2) Ph x))) c48_ c48_r
  have g3 := hc48_.pos k5
  --> g3 : 0 < 1000000 * 1 + -1 * (1 * (1 * (pd (unit 0) Ph x * pd (unit 0) Ph x) + 1 * (pd (unit 1) Ph x * pd (unit 1) Ph x)) + 1 * (pd (unit 2) Ph x * pd (unit 2) Ph x))
  have hc49_ : TM p _ c49_ c49_r := hc22_.lin (1) hc0_ (kap)
  --> hc49_ : TM p (1 * (1 / Ph x) + kap * 1) c49_ c49_r
  have hc50_ : TM p _ c50_ c50_r := hc4_.lin (1) hc49_ (-1)
  --> hc50_ : TM p (1 * fD x + -1 * (1 * (1 / Ph x) + kap * 1)) c50_ c50_r
  have g4 := hc50_.pos k6
  --> g4 : 0 < 1 * fD x + -1 * (1 * (1 / Ph x) + kap * 1)
  have hc51_ : TM p _ c51_ c51_r := hc0_.lin (0.43038) hc5_ (-1)
  --> hc51_ : TM p (0.43038 * 1 + -1 * fP x) c51_ c51_r
  have g5 := hc51_.pos k7
  --> g5 : 0 < 0.43038 * 1 + -1 * fP x
  have g6 := hc3_.pos k8
  --> g6 : 0 < fC x
  have g7 := hc44_.pos k9
  --> g7 : 0 < 1 * (1 * fL x + -1 * (1 * UW x + 1 * fV x)) + -1 * (1 / fC x)
  have hc52_ : TM p _ c52_ c52_r := hc1_.lin (1) hc37_ (-1)
  --> hc52_ : TM p (1 * fA x + -1 * UW x) c52_ c52_r
  have hc53_ : TM p _ c53_ c53_r := hc2_.mul hc45_
  --> hc53_ : TM p (fB x * (fB x * (1 / fC x))) c53_ c53_r
  have hc54_ : TM p _ c54_ c54_r := hc52_.lin (1) hc53_ (-1)
  --> hc54_ : TM p (1 * (1 * fA x + -1 * UW x) + -1 * (fB x * (fB x * (1 / fC x)))) c54_ c54_r
  have hc55_ : TM p _ c55_ c55_r := hc54_.mul hc44_
  --> hc55_ : TM p ((1 * (1 * fA x + -1 * UW x) + -1 * (fB x * (fB x * (1 / fC x)))) * (1 * (1 * fL x + -1 * (1 * UW x + 1 * fV x)) + -1 * (1 / fC x))) c55_ c55_r
  have hc56_ : TM p _ c56_ c56_r := hc46_.mul hc46_
  --> hc56_ : TM p ((1 * (fB x * (1 / fC x)) + -1 * (1 * UW x + 1 * fV x)) * (1 * (fB x * (1 / fC x)) + -1 * (1 * UW x + 1 * fV x))) c56_ c56_r
  have hc57_ : TM p _ c57_ c57_r := hc55_.lin (1) hc56_ (-1)
  --> hc57_ : TM p (1 * ((1 * (1 * fA x + -1 * UW x) + -1 * (fB x * (fB x * (1 / fC x)))) * (1 * (1 * fL x + -1 * (1 * UW x + 1 * fV x)) + -1 * (1 / fC x))) + -1 * ((1 * (fB x * (1 / fC x)) + -1 * (1 * UW x + 1 * fV x)) * (1 * (fB x * (1 / fC x)) + -1 * (1 * UW x + 1 * fV x)))) c57_ c57_r
  have g8 := hc57_.pos k10
  --> g8 : 0 < 1 * ((1 * (1 * fA x + -1 * UW x) + -1 * (fB x * (fB x * (1 / fC x)))) * (1 * (1 * fL x + -1 * (1 * UW x + 1 * fV x)) + -1 * (1 / fC x))) + -1 * ((1 * (fB x * (1 / fC x)) + -1 * (1 * UW x + 1 * fV x)) * (1 * (fB x * (1 / fC x)) + -1 * (1 * UW x + 1 * fV x)))
  exact ⟨by linear_combination g1 / 100, by linear_combination g2, by simp only [gradSq, Fin.sum_univ_three]; linear_combination g3, by linear_combination g4, by linear_combination g5, g6, by linear_combination g7, by linear_combination g8⟩
lemma space (o : Ok) (h : Spa.Facts) (u : Space) : XOK u := by
  obtain ⟨k1, k2, f1, f2, f3, -⟩ := h
  --> k1 : ∀ l < 7, kn l ≤ 15;  k2 : ∀ e < 15, 1 / 30000 ≤ ke e
  --> f1 : ∀ n < xN, xch n = 0 ∨ n < xch n ∧ xch n + 1 < xN ∧ xlo (xch n + 1) (xax n) ≤ xhi (xch n) (xax n) ∧ ∀ k < 3, xlo (xch n) k ≤ xlo n k ∧ xhi n k ≤ xhi (xch n + 1) k ∧ (k = xax n ∨ xlo (xch n + 1) k ≤ xlo n k ∧ xhi n k ≤ xhi (xch n) k)
  --> f2 : ∀ n < xN, xch n ≠ 0 ∨ xcell (xiv n 0) (xiv n 1) (xiv n 2) = 1
  --> f3 : 0 < xN ∧ ∀ k < 3, xlo 0 k ≤ -65536 ∧ 65536 ≤ xhi 0 k
  obtain ⟨n, hn, z, b⟩ := tree xlo xhi xax xch (fun k => clamp (if k = 0 then u 0 else if k = 1 then u 1 else u 2)) f1 0 f3.1 fun k hk =>
    ⟨(f3.2 k hk).1.trans (le_max_left _ _), (max_le (by norm_num) (min_le_left _ _)).trans (f3.2 k hk).2⟩
  --> n : ℕ;  hn : n < xN;  z : xch n = 0
  --> b : ∀ k < 3, xlo n k ≤ clamp (if k = 0 then u.ofLp 0 else if k = 1 then u.ofLp 1 else u.ofLp 2) ∧ clamp (if k = 0 then u.ofLp 0 else if k = 1 then u.ofLp 1 else u.ofLp 2) ≤ xhi n k
  obtain ⟨x, X⟩ := coordS (b 0 (by simp))
  --> x : ℝ
  --> X : 0 ≤ xh 0 (xiv n 0) ∧ |x| ≤ 1 ∧ clamp (if 0 = 0 then u.ofLp 0 else if 0 = 1 then u.ofLp 1 else u.ofLp 2) = xm 0 (xiv n 0) + xh 0 (xiv n 0) * x
  obtain ⟨y, Y⟩ := coordS (b 1 (by simp))
  --> y : ℝ
  --> Y : 0 ≤ xh 1 (xiv n 1) ∧ |y| ≤ 1 ∧ clamp (if 1 = 0 then u.ofLp 0 else if 1 = 1 then u.ofLp 1 else u.ofLp 2) = xm 1 (xiv n 1) + xh 1 (xiv n 1) * y
  obtain ⟨w, Z⟩ := coordS (b 2 (by simp))
  --> w : ℝ
  --> Z : 0 ≤ xh 2 (xiv n 2) ∧ |w| ≤ 1 ∧ clamp (if 2 = 0 then u.ofLp 0 else if 2 = 1 then u.ofLp 1 else u.ofLp 2) = xm 2 (xiv n 2) + xh 2 (xiv n 2) * w
  exact xcell_ok o k1 k2 ⟨x, y, w, X.2.1, Y.2.1, Z.2.1⟩ X Y Z ((f2 n hn).resolve_left (not_not.2 z))
end W
end
end

-- Module Spe
def Spe.Facts : Prop :=
  (∀ «p» : ℕ, «p» < ((Numerics.«Pn») + (Numerics.«bn»)) → ((0 : ℝ) < (Numerics.«ue» «p»))) ∧
  (∀ «p» : ℕ, «p» < (Numerics.«Pn») → ((0 : ℝ) ≤ (Numerics.«Pc» «p»))) ∧
  ((∀ «j» : ℕ, «j» < (Numerics.«dn») → (((0 : ℝ) ≤ (Numerics.«de» «j»)) ∧ ((0 : ℝ) ≤ (Numerics.«dc» «j»)))) ∧ … (the rest restates the numerics in Lean)
section
noncomputable section
namespace W
open QM Finset Numerics Real
def ug (p : ℕ) := gs (ue p) (vec (ux p))
def bg (p : ℕ) := ug (Pn + p)
def bl (p : ℕ) := ls (ue (Pn + p)) (vec (ux (Pn + p)))
def PF (m : ℕ) := LC bn (sV m) bg
lemma Enn (F : Spe.Facts) : ∀ t < En_, 0 ≤ Ee t := fun t _ => (F.2.2.1.1 _ (Nat.mod_lt _ F.2.2.1.2.2.2.2.2)).1
lemma nnOf {n} {e : ℕ → ℝ} {x : ℕ → ℕ → ℝ} (h : ∀ t < n, ∀ k < 3, okA 0 (e t) (x t k)) : ∀ t < n, 0 ≤ e t := fun t ht => (h t ht 0 (by simp)).nn
lemma Vb (F : Spe.Facts) : ∀ᵐ x, Vn x ≤ fV x + fE x / 2 + 0.00000012 * Hs x ∧ 0 ≤ fE x ∧ fE x ≤ 0.0006 * Hs x := by
  obtain ⟨-, -, ⟨d, v, m, g0, g1, -⟩, c, ⟨dp, ds, e0, n0⟩, -⟩ := F
  --> d : ∀ j < dn, 0 ≤ de j ∧ 0 ≤ dc j;  v : ∀ j < vn, 0 ≤ ve j;  m : 0 < vm;  g0 : vg 0 = 0
  --> g1 : vg vm = 0
  --> c : ∀ i < vm, -vc 0 ≤ vP (vg i) (vg (i + 1)) 0 + ∑ k ∈ range 5, min 0 (vP (vg i) (vg (i + 1)) (k + 1))
  --> dp : ∀ j < dn, 0 < de j;  ds : ∑ j ∈ range dn, dc j / de j ≤ 6e-4 * 2.7;  e0 : ve 0 = 0;  n0 : 0 < vn
  filter_upwards [ae_all_iff.2 fun a : ℕ => volume.ae_ne (vec (nx a))] with x hx
  --> x : Space;  hx : ∀ (i : ℕ), x ≠ vec (nx i)
  have r a := norm_sub_pos_iff.2 (hx a)
  --> r : ∀ (a : ℕ), 0 < ‖x - vec (nx a)‖
  have S n (c e : ℕ → ℝ) := sum_range_div_mod 6 n fun a j => nz a * c j * gs (e j) (vec (nx a)) x
  --> S : ∀ (n : ℕ) (c e : ℕ → ℝ), ∑ p ∈ range (6 * n), nz (p / n) * c (p % n) * gs (e (p % n)) (vec (nx (p / n))) x = ∑ i ∈ range 6, ∑ j ∈ range n, nz i * c j * gs (e j) (vec (nx i)) x
  rw [show fV x = _ from S vn vc ve, show fE x = _ from S dn dc de, Vn_eq, Hs]
  simp only [mul_assoc, ← mul_sum]
  refine ⟨?_, sum_nonneg fun a _ => mul_nonneg (nz0 a) (sum_nonneg fun j h => mul_nonneg (d j (mem_range.1 h)).2 (exp_pos _).le), ?_⟩
  --> ⊢ ∑ a ∈ range 6, nz a * (1 / ‖x - vec (nx a)‖) ≤ ∑ x_1 ∈ range 6, nz x_1 * ∑ i ∈ range vn, vc i * gs (ve i) (vec (nx x_1)) x + (∑ x_1 ∈ range 6, nz x_1 * ∑ i ∈ range dn, dc i * gs (de i) (vec (nx x_1)) x) / 2 + 12e-8 * ∑ a ∈ range 6, nz a * (1 / ‖x - vec (nx a)‖ ^ 2)
  · rw [sum_div, mul_sum, ← sum_add_distrib, ← sum_add_distrib]
    --> ⊢ … ≤ ∑ x_1 ∈ range 6, (… + (nz x_1 * …) / 2 + 12e-8 * (nz x_1 * (1 / ‖x - vec (nx x_1)‖ ^ 2)))
    refine sum_le_sum fun a _ => ?_
    --> a : ℕ;  x✝ : a ∈ range 6
    --> ⊢ nz a * (1 / ‖x - vec (nx a)‖) ≤ nz a * ∑ i ∈ range vn, vc i * gs (ve i) (vec (nx a)) x + (nz a * ∑ i ∈ range dn, dc i * gs (de i) (vec (nx a)) x) / 2 + 12e-8 * (nz a * (1 / ‖x - vec (nx a)‖ ^ 2))
    have := (((minorant_poles (n := 5) (r₀ := vg 0) 0.00000012 (-1) (by norm_num)).add (.sum fun j (hj : j < vn - 1) => minorant_gaussian (vc (j + 1)) (v (j + 1) (by omega)))).add (.sum fun j hj => minorant_gaussian (dc j / 2) (d j hj).1)).le c m g0.ge (r a) (g0.trans_le (r a).le) (.inl g1)
    --> this : -vc 0 ≤ 12e-8 / ‖x - vec (nx a)‖ ^ 2 + -1 / ‖x - vec (nx a)‖ + ∑ j ∈ range (vn - 1), vc (j + 1) * rexp (-ve (j + 1) * ‖x - vec (nx a)‖ ^ 2) + ∑ j ∈ range dn, dc j / 2 * rexp (-de j * ‖x - vec (nx a)‖ ^ 2)
    simp only [div_mul_eq_mul_div, ← sum_div] at this
    --> this : -vc 0 ≤ … + (∑ i ∈ range dn, dc i * rexp (-de i * ‖x - vec (nx a)‖ ^ 2)) / 2
    have z : gs (ve 0) (vec (nx a)) x = 1 := by simp [gs, e0]
    rw [← Nat.sub_add_cancel n0, sum_range_succ', z]
    --> ⊢ nz a * (1 / ‖x - vec (nx a)‖) ≤ nz a * (∑ k ∈ range (vn - Nat.succ 0), vc (k + 1) * gs (ve (k + 1)) (vec (nx a)) x + vc 0 * 1) + … + …
    unfold gs; /-> ⊢ nz a * (1 / ‖x - vec (nx a)‖) ≤ nz a * (∑ k ∈ range (vn - Nat.succ 0), vc (k + 1) * rexp (-ve (k + 1) * ‖x - vec (nx a)‖ ^ 2) + vc 0 * 1) + (nz a * ∑ i ∈ range dn, dc i * rexp (-de i * ‖x - vec (nx a)‖ ^ 2)) / 2 + … -/ linear_combination mul_le_mul_of_nonneg_left this (nz0 a)
  --> ⊢ ∑ x_1 ∈ range 6, nz x_1 * ∑ i ∈ range dn, dc i * gs (de i) (vec (nx x_1)) x ≤ 6e-4 * ∑ a ∈ range 6, nz a * (1 / ‖x - vec (nx a)‖ ^ 2)
  · rw [mul_sum]; refine sum_le_sum fun a _ => ?_
    --> a : ℕ;  x✝ : a ∈ range 6
    --> ⊢ nz a * ∑ i ∈ range dn, dc i * gs (de i) (vec (nx a)) x ≤ 6e-4 * (nz a * (1 / ‖x - vec (nx a)‖ ^ 2))
    rw [mul_left_comm]; refine mul_le_mul_of_nonneg_left ?_ (nz0 a)
    --> ⊢ ∑ i ∈ range dn, dc i * gs (de i) (vec (nx a)) x ≤ 6e-4 * (1 / ‖x - vec (nx a)‖ ^ 2)
    rw [mul_one_div, le_div_iff₀ (pow_pos (r a) 2), sum_mul]
    --> ⊢ ∑ i ∈ range dn, dc i * gs (de i) (vec (nx a)) x * ‖x - vec (nx a)‖ ^ 2 ≤ 6e-4
    have : ∀ j ∈ range dn, dc j * gs (de j) (vec (nx a)) x * ‖x - vec (nx a)‖ ^ 2 ≤ dc j / de j * (1 / 2.7) := fun j h => by
      --> j : ℕ;  h : j ∈ range dn
      --> ⊢ dc j * gs (de j) (vec (nx a)) x * ‖x - vec (nx a)‖ ^ 2 ≤ dc j / de j * (1 / 2.7)
      have p := dp j (mem_range.1 h)
      --> p : 0 < de j
      refine le_of_eq_of_le ?_ (mul_le_mul_of_nonneg_left ((mul_exp_neg_le_exp_neg_one (de j * ‖x - vec (nx a)‖ ^ 2)).trans (exp_neg_one_lt_d9.le.trans (by norm_num))) (div_nonneg (d j (mem_range.1 h)).2 p.le))
      --> ⊢ … = dc j / de j * (de j * ‖x - vec (nx a)‖ ^ 2 * rexp (-(de j * ‖x - vec (nx a)‖ ^ 2)))
      rw [gs, neg_mul]; /-> ⊢ dc j * … * ‖x - vec (nx a)‖ ^ 2 = dc j / de j * (de j * ‖x - vec (nx a)‖ ^ 2 * rexp (-(de j * ‖x - vec (nx a)‖ ^ 2))) -/ field_simp
    grw [sum_le_sum this, ← sum_mul, ds]; /-> ⊢ 6e-4 * 2.7 * (1 / 2.7) ≤ 6e-4 -/ norm_num
lemma B2c (F f g) : B2 F f g = B2 F g f := by simp only [B2, mul_comm (f _)]
lemma qdot (n m) (a b : ℕ → ℕ → ℝ) (c) : quad n (fun i j => ∑ p ∈ range m, a i p * b j p) c = ∑ p ∈ range m, (∑ i ∈ range n, c i * a i p) * ∑ i ∈ range n, c i * b i p := by
  simp only [sum_mul_sum]; simp only [quad, mul_sum, sum_mul]
  rw [sum_comm (s := range m)]; refine sum_congr rfl fun _ _ => ?_
  rw [sum_comm]; exact sum_congr rfl fun _ _ => sum_congr rfl fun _ _ => by ring
lemma sw (n m) (c M : ℕ → ℝ) (a : ℕ → ℕ → ℝ) : ∑ i ∈ range n, c i * ∑ q ∈ range m, M q * a i q = ∑ q ∈ range m, M q * ∑ i ∈ range n, c i * a i q := by
  simp only [mul_sum]; rw [sum_comm]; simp only [mul_left_comm]
lemma tbg (F : Spe.Facts) : ∀ p < bn, Trial (bg p) := fun p h => gs_t (F.1 _ (by omega)) _
set_option maxHeartbeats 1000000 in
lemma spec (o : Ok) (X : ∀ x, XOK x) (F : Spe.Facts) (wU : Weight UW) {v} (tv : Test v) :
    0 ≤ (∫ x, gradSq v x) / 2 - (∫ x, (UW x + Vn x) * v x ^ 2) + ∑ m ∈ range sm, (∫ x, PF m x * v x) ^ 2 := by
  have up := F.1
  --> up : ∀ p < Pn + bn, 0 < ue p
  have bp p (h : p < bn) := up (Pn + p) (by omega)
  --> bp : ∀ p < bn, 0 < ue (Pn + p)
  have tu : ∀ p < Pn + bn, Trial (ug p) := fun p h => gs_t (up p h) _
  have tb := tbg F
  --> tb : ∀ p < bn, Trial (bg p)
  have tl : ∀ p < bn, Trial (bl p) := fun p h => ls_t (bp p h) _
  have uP j (h : j < Pn) : gs (Pe j) (vec (Px j)) = ug j := by simp [ug, ue, ux, vec, h]
  have O : GS On Oc Oe Ox = fun _ => 1 := by funext x; /-> x : Space  ⊢ GS On Oc Oe Ox x = 1 -/ simp [GS, On, Oc, Oe, gs]
  --> O : GS On Oc Oe Ox = fun x => 1
  have TO {p q} (a : 0 < ue p) (b : 0 < ue q) : B2 (fun _ => 1) (ug p) (ug q) = mO0 p q ∧ B2 (fun _ => 1) (ug p) (ls (ue q) (vec (ux q))) = mO1 p q := by
    have := triS (n := On) (e := Oe) Oc Ox (by simp [Oe]) a b (ux p) (ux q)
    --> this : B2 (GS On Oc Oe Ox) (gs (ue p) (vec (ux p))) (gs (ue q) (vec (ux q))) = TS tri0 On Oc Oe Ox (ue p) (ux p) (ue q) (ux q) ∧ B2 (GS On Oc Oe Ox) (gs (ue p) (vec (ux p))) (ls (ue q) (vec (ux q))) = TS tri1 On Oc Oe Ox (ue p) (ux p) (ue q) (ux q) ∧ B2 (GS On Oc Oe Ox) (ls (ue p) (vec (ux p))) (ls (ue q) (vec (ux q))) = TS tri2 On Oc Oe Ox (ue p) (ux p) (ue q) (ux q)
    rw [O] at this; /-> this : B2 (fun x => 1) (gs (ue p) (vec (ux p))) (gs (ue q) (vec (ux q))) = … ∧ B2 (fun x => 1) (gs (ue p) (vec (ux p))) (ls (ue q) (vec (ux q))) = … ∧ B2 (fun x => 1) (ls (ue p) (vec (ux p))) (ls (ue q) (vec (ux q))) = … -/ exact ⟨this.1, this.2.1⟩
  --> TO : ∀ {p q : ℕ}, 0 < ue p → 0 < ue q → B2 (fun x => 1) (ug p) (ug q) = mO0 p q ∧ B2 (fun x => 1) (ug p) (ls (ue q) (vec (ux q))) = mO1 p q
  have mA : Tempered fA := GS_m (nnOf o.A)
  have mB : Tempered fB := GS_m (nnOf o.B)
  have mC' : Tempered fC := GS_m (nnOf o.C)
  have mV : Tempered fV := GS_m (nnOf o.V)
  have mE : Tempered fE := GS_m (Enn F)
  have m1 : Tempered fun _ : Space => (1:ℝ) := by fun_prop
  --> m1 : Tempered fun x => 1
  let c j := ∫ x, ug j x * v x
  let L (M : ℕ → ℕ → ℝ) p := ∑ i ∈ range Pn, c i * M i p
  have tφ := LC_t (L sA) tb
  --> tφ : Trial (LC bn (L sA) bg)
  have del j (h : j < Pn) : ∑ i ∈ range Pn, c i * (if i = j then 1 else 0) = c j := by simp [h]
  have Z j (h : j < Pn) : ∫ x, ug j x * (v x - LC bn (L sA) bg x) = L sz j := by
    have t := tu j (by omega)
    --> t : Trial (ug j)
    simp only [L, sz, mul_sub, sum_sub_distrib, del j h, mul_comm (sA _ _) (mS _ _), sw Pn bn c]
    --> ⊢ ∫ (x : Space), ug j x * v x - ug j x * LC bn (fun p => ∑ i ∈ range Pn, c i * sA i p) bg x = c j - ∑ q ∈ range bn, mS j q * ∑ i ∈ range Pn, c i * sA i q
    rw [integral_sub (t.mul_tempered tv.tempered).integrable (t.mul_tempered tφ.tempered).integrable]
    --> ⊢ (∫ (a : Space), ug j a * v a) - ∫ (a : Space), ug j a * LC bn (L sA) bg a = …
    congr 1; simp only [mul_comm (ug j _)]; rw [LC_i _ tb t.tempered]
    --> ⊢ ∑ i ∈ range bn, L sA i * ∫ (x : Space), bg i x * ug j x = …
    refine sum_congr rfl fun p hp => ?_
    --> p : ℕ;  hp : p ∈ range bn
    --> ⊢ L sA p * ∫ (x : Space), bg p x * ug j x = mS j p * ∑ i ∈ range Pn, c i * sA i p
    rw [mS, ← (TO (up j (by omega)) (bp p (mem_range.1 hp))).1, mul_comm, B2c]; /-> ⊢ (∫ (x : Space), bg p x * ug j x) * L sA p = B2 (fun x => 1) (ug (Pn + p)) (ug j) * ∑ i ∈ range Pn, c i * sA i p -/ simp only [B2, one_mul, bg, L]
  have po := poinS (n := Pn) (t := Pc) (a := Pe) (C := Px) (fun j h => ⟨by simpa [ue, h] using up j (by omega), F.2.1 j h⟩) (fun x => (X x).P.le) (tv.trial.sub tφ)
  --> po : (∫ (x : Space), GS Pn (fun j => 2 * Pe j * Pc j) Pe Px x * (v x - LC bn (L sA) bg x) ^ 2) - ∑ j ∈ range Pn, 2 * Pe j * Pc j * √(Pe j / π) ^ 3 * (∫ (x : Space), gs (Pe j) (vec (Px j)) x * (v x - LC bn (L sA) bg x)) ^ 2 ≤ 0.43038 * ∫ (x : Space), gradSq (fun x => v x - LC bn (L sA) bg x) x
  have bz j (h : j < Pn) : L sb j = sd j * L sz j := by simp only [L, sb, if_pos h, mul_sum, mul_left_comm]
  rw [sum_congr (g := fun j => L sb j * L sz j) rfl fun j h => by rw [mem_range] at h; rw [uP j h, Z j h, bz j h, sd]; ring] at po
  --> po : … - ∑ j ∈ range Pn, L sb j * L sz j ≤ …
  have co := core (τ := tau) (Λ := fL) rfl tv.trial tφ (LC_t (L sA) tl) (LC_t (L sb) tu) tv.differentiable (by unfold LC bg ug; fun_prop) mA mV mE mB mC' (GS_m (nnOf o.P)) wU
    (fun f hf => greenLC bp _ _ hf) po (Vb F) fun x e f H => by
      --> x : Space;  e f H : ℝ
      --> ⊢ 0 ≤ fL x * e ^ 2 - (UW x + fV x) * (f + e) ^ 2 - 2 * H * e + (fA x + fV x) * f ^ 2 + 2 * fB x * f * H + fC x * H ^ 2
      obtain ⟨-, -, -, -, -, C, s, A⟩ := X x
      --> C : 0 < fC x;  s : 0 < fL x - (UW x + fV x) - 1 / fC x
      --> A : (fB x / fC x - (UW x + fV x)) ^ 2 < (fA x - UW x - fB x ^ 2 / fC x) * (fL x - (UW x + fV x) - 1 / fC x)
      have a : 0 ≤ (fL x - (UW x + fV x) - 1 / fC x) * e ^ 2 + 2 * (fB x / fC x - (UW x + fV x)) * e * f + (fA x - UW x - fB x ^ 2 / fC x) * f ^ 2 := by
        refine nonneg_of_mul_nonneg_right ?_ s
        --> ⊢ 0 ≤ (fL x - (UW x + fV x) - 1 / fC x) * (… + …)
        linear_combination f ^ 2 * A.le + sq_nonneg ((fL x - (UW x + fV x) - 1 / fC x) * e + (fB x / fC x - (UW x + fV x)) * f)
      refine (add_nonneg a (div_nonneg (sq_nonneg (fC x * H + fB x * f - e)) C.le)).trans_eq ?_
      --> ⊢ (fL x - (UW x + fV x) - 1 / fC x) * e ^ 2 + 2 * (fB x / fC x - (UW x + fV x)) * e * f + (fA x - UW x - fB x ^ 2 / fC x) * f ^ 2 + (fC x * H + fB x * f - e) ^ 2 / fC x = …
      field_simp; /-> ⊢ e * (((fL x - (UW x + fV x)) * fC x - 1) * e + 2 * (fB x - (UW x + fV x) * fC x) * f) + f ^ 2 * (fC x * (fA x - UW x) - fB x ^ 2) + (fC x * H + fB x * f - e) ^ 2 = fC x * (… - e * 2 * H + f ^ 2 * (fA x + fV x) + 2 * fB x * f * H + fC x * H ^ 2) -/ ring
  have hv : ∫ x, LC (Pn + bn) (L sb) ug x * v x = ∑ j ∈ range Pn, L sb j * c j - ∑ m ∈ range sm, L sPi m * ∫ x, PF m x * v x := by
    rw [LC_i _ tu tv.tempered, sum_range_add, sub_eq_add_neg]; congr 1
    --> ⊢ ∑ x ∈ range bn, L sb (Pn + x) * ∫ (x_1 : Space), ug (Pn + x) x_1 * v x_1 = -…
    have b p : L sb (Pn + p) = - ∑ m ∈ range sm, L sPi m * sV m p := by
      simp only [L, sb, if_neg (Nat.not_lt.2 (Nat.le_add_right _ _)), Nat.add_sub_cancel_left, mul_neg, sum_neg_distrib, mul_comm (_ : ℝ) (sV _ _), sw Pn sm c]
    simp only [b, PF, LC_i _ tb tv.tempered, neg_mul, sum_neg_distrib, sum_mul, mul_sum, mul_assoc]; rw [sum_comm]; /-> ⊢ -∑ y ∈ range sm, ∑ x ∈ range bn, L sPi y * (sV y x * …) = -∑ x ∈ range sm, ∑ i ∈ range bn, L sPi x * (sV x i * ∫ (x : Space), bg i x * v x) -/ rfl
  have BL {n m F f g} hF hf hg a b := B2_LC (n := n) (m := m) (F := F) (f := f) (g := g) hF hf hg (fun _ _ _ _ => rfl) a b
  --> BL : ∀ {n m : ℕ} {F : Space → ℝ} {f g : ℕ → Space → ℝ}, Tempered F → (∀ i < n, Trial (f i)) → (∀ i < m, Trial (g i)) → ∀ (a b : ℕ → ℝ), B2 F (LC n a f) (LC m b g) = bf n m (fun x x_1 => B2 F (f x) (g x_1)) a b
  rw [hv, BL m1 tb tl, BL mA tb tb, BL mV tb tb, BL mE tb tb, BL mB tb tl, BL mC' tl tl, BL m1 tu tb, BL mB tu tb, BL mC' tu tl, BL mC' tu tu] at co
  have ba n m (M N : ℕ → ℕ → ℝ) a b : bf n m M a b + bf n m N a b = bf n m (fun i j => M i j + N i j) a b := by simp only [bf, add_mul, mul_add, sum_add_distrib]
  have bm n m (M : ℕ → ℕ → ℝ) (t : ℝ) a b : t * bf n m M a b = bf n m (fun i j => t * M i j) a b := by simp only [bf, mul_assoc, ← mul_sum, mul_left_comm _ t]
  have bc {n m} {M : ℕ → ℕ → ℝ} (N : ℕ → ℕ → ℝ) {a b} (h : ∀ i < n, ∀ j < m, M i j = N i j) : bf n m M a b = bf n m N a b :=
    sum_congr rfl fun i hi => congrArg _ (sum_congr rfl fun j hj => by rw [h i (mem_range.1 hi) j (mem_range.1 hj)])
  simp only [bm _ _ _ tau, bm _ _ _ (2 * tau), bm _ _ _ (tau ^ 2), ba] at co
  have T {n e} (c C) (h : ∀ t < n, 0 ≤ e t) {p q} (a : 0 < ue p) (b : 0 < ue q) := triS (e := e) c C h a b (ux p) (ux q)
  rw [bc (n := bn) mQ, bc (n := Pn + bn) (m := bn) mX, bc (m := Pn + bn) mC] at co
  rotate_left
  --> co : 2 * (∑ j ∈ range Pn, L sb j * c j - ∑ m ∈ range sm, L sPi m * ∫ (x : Space), PF m x * v x) - ∑ j ∈ range Pn, L sb j * L sz j - bf bn bn mQ (L sA) (L sA) - 2 * bf (Pn + bn) bn mX (L sb) (L sA) - bf (Pn + bn) (Pn + bn) (fun x x_1 => B2 fC (ug x) (ug x_1)) (L sb) (L sb) ≤ (∫ (x : Space), gradSq v x) / 2 - ∫ (x : Space), (UW x + Vn x) * v x ^ 2
  --> ⊢ ∀ i < Pn + bn, ∀ j < Pn + bn, B2 fC (ug i) (ug j) = mC i j
  · intro p hp q hq
    --> p : ℕ;  hp : p < Pn + bn;  q : ℕ;  hq : q < Pn + bn  ⊢ B2 fC (ug p) (ug q) = mC p q
    rw [mC, mCs, if_pos min_le_max]
    --> ⊢ B2 fC (ug p) (ug q) = mC0 (max p q) (min p q)
    rcases le_total p q with h | h
    --> h : p ≤ q
    · rw [max_eq_right h, min_eq_left h, B2c]; /-> ⊢ B2 fC (ug q) (ug p) = mC0 q p -/ exact (T Cc Cx (nnOf o.C) (up q hq) (up p hp)).1
    --> h : q ≤ p
    · rw [max_eq_left h, min_eq_right h]; /-> ⊢ B2 fC (ug p) (ug q) = mC0 p q -/ exact (T Cc Cx (nnOf o.C) (up p hp) (up q hq)).1
  --> ⊢ ∀ i < Pn + bn, ∀ j < bn, B2 (fun x => 1) (ug i) (bg j) + B2 fB (ug i) (bg j) + tau * B2 fC (ug i) (bl j) = mX i j
  · intro p hp q hq
    --> p : ℕ;  hp : p < Pn + bn;  q : ℕ;  hq : q < bn
    --> ⊢ B2 (fun x => 1) (ug p) (bg q) + B2 fB (ug p) (bg q) + tau * B2 fC (ug p) (bl q) = mX p q
    exact congrArg₂ (· + ·) (congrArg₂ (· + ·) (TO (up p hp) (bp q hq)).1 (T Bc Bx (nnOf o.B) (up p hp) (bp q hq)).1) (congrArg (tau * ·) (T Cc Cx (nnOf o.C) (up p hp) (bp q hq)).2.1)
  --> ⊢ ∀ i < bn, ∀ j < bn, tau * B2 (fun x => 1) (bg i) (bl j) + B2 fA (bg i) (bg j) + B2 fV (bg i) (bg j) + B2 fE (bg i) (bg j) + 2 * tau * B2 fB (bg i) (bl j) + tau ^ 2 * B2 fC (bl i) (bl j) = mQ i j
  · intro p hp q hq
    --> p : ℕ;  hp : p < bn;  q : ℕ;  hq : q < bn
    --> ⊢ tau * B2 (fun x => 1) (bg p) (bl q) + B2 fA (bg p) (bg q) + B2 fV (bg p) (bg q) + B2 fE (bg p) (bg q) + 2 * tau * B2 fB (bg p) (bl q) + tau ^ 2 * B2 fC (bl p) (bl q) = mQ p q
    have s {p q} (hp : p < bn) (hq : q < bn) (h : q ≤ p) : B2 fA (bg p) (bg q) + B2 fV (bg p) (bg q) + B2 fE (bg p) (bg q) + tau ^ 2 * B2 fC (bl p) (bl q) = mQs p q := by
      rw [mQs, if_pos h]; have a := bp p hp; have b := bp q hq
      --> a : 0 < ue (Pn + p);  b : 0 < ue (Pn + q)
      --> ⊢ … = mA0 (Pn + p) (Pn + q) + mV0 (Pn + p) (Pn + q) + mE0 (Pn + p) (Pn + q) + tau ^ 2 * mC2 (Pn + p) (Pn + q)
      exact congrArg₂ (· + ·) (congrArg₂ (· + ·) (congrArg₂ (· + ·) (T Ac Ax (nnOf o.A) a b).1 (T Vc Vx (nnOf o.V) a b).1) (T Ec Ex (Enn F) a b).1) (congrArg (tau ^ 2 * ·) (T Cc Cx (nnOf o.C) a b).2.2)
    have a : B2 (fun _ => 1) (bg p) (bl q) = _ := (TO (bp p hp) (bp q hq)).2
    --> a : B2 (fun x => 1) (bg p) (bl q) = mO1 (Pn + p) (Pn + q)
    have b : B2 fB (bg p) (bl q) = mB1 (Pn + p) (Pn + q) := (T Bc Bx (nnOf o.B) (bp p hp) (bp q hq)).2.1
    rw [mQ, a, b]
    --> ⊢ tau * mO1 (Pn + p) (Pn + q) + B2 fA (bg p) (bg q) + B2 fV (bg p) (bg q) + B2 fE (bg p) (bg q) + 2 * tau * mB1 (Pn + p) (Pn + q) + tau ^ 2 * B2 fC (bl p) (bl q) = tau * mO1 (Pn + p) (Pn + q) + 2 * tau * mB1 (Pn + p) (Pn + q) + mQs (max p q) (min p q)
    rcases le_total p q with h | h
    --> h : p ≤ q
    · rw [max_eq_right h, min_eq_left h, ← s hq hp h]; simp only [B2c _ (bg q), B2c _ (bl q)]; /-> ⊢ … = … + (B2 fA (bg p) (bg q) + B2 fV (bg p) (bg q) + B2 fE (bg p) (bg q) + tau ^ 2 * B2 fC (bl p) (bl q)) -/ ring
    --> h : q ≤ p
    · rw [max_eq_left h, min_eq_right h, ← s hp hq h]; ring
  --> co : 2 * (∑ j ∈ range Pn, L sb j * c j - ∑ m ∈ range sm, L sPi m * ∫ (x : Space), PF m x * v x) - ∑ j ∈ range Pn, L sb j * L sz j - bf bn bn mQ (L sA) (L sA) - 2 * bf (Pn + bn) bn mX (L sb) (L sA) - bf (Pn + bn) (Pn + bn) mC (L sb) (L sb) ≤ (∫ (x : Space), gradSq v x) / 2 - ∫ (x : Space), (UW x + Vn x) * v x ^ 2
  have ps : 0 ≤ quad _ _ c := F.2.2.2.2.2.2.1 c
  --> ps : 0 ≤ quad Pn (fun i j => -∑ p ∈ range bn, sA i p * sQ j p - ∑ k ∈ range (Pn + bn), sb i k * sX j k - ∑ m ∈ range sm, sPi i m * sPi j m) c
  rw [quad_sub, quad_sub, quad_neg, qdot, qdot, qdot] at ps
  --> ps : 0 ≤ -∑ p ∈ range bn, (∑ i ∈ range Pn, c i * sA i p) * ∑ i ∈ range Pn, c i * sQ i p - ∑ p ∈ range (Pn + bn), (∑ i ∈ range Pn, c i * sb i p) * ∑ i ∈ range Pn, c i * sX i p - ∑ p ∈ range sm, (∑ i ∈ range Pn, c i * sPi i p) * ∑ i ∈ range Pn, c i * sPi i p
  change 0 ≤ - ∑ p ∈ range bn, L sA p * L sQ p - ∑ k ∈ range (Pn + bn), L sb k * L sX k - ∑ m ∈ range sm, L sPi m * L sPi m at ps
  have e1 : ∑ p ∈ range bn, L sA p * L sQ p = bf bn bn mQ (L sA) (L sA) := by simp only [bf, L, sQ, sw Pn bn c]
  have e2 k : L sX k = 2 * ∑ q ∈ range bn, mX k q * L sA q + ∑ q ∈ range (Pn + bn), mC k q * L sb q + if k < Pn then L sz k - 2 * c k else 0 := by
    simp only [L, sX, mul_add, sum_add_distrib, mul_left_comm _ (2:ℝ), ← mul_sum, sw Pn _ c]; congr 1
    --> ⊢ (∑ x ∈ range Pn, c x * if k < Pn then sz x k - 2 * if x = k then 1 else 0 else 0) = if k < Pn then ∑ i ∈ range Pn, c i * sz i k - 2 * c k else 0
    by_cases h : k < Pn
    --> h : k < Pn
    · simp only [if_pos h, mul_sub, sum_sub_distrib, mul_left_comm _ (2:ℝ), ← mul_sum, del k h]
    --> h : ¬k < Pn
    · simp [h]
  have e3 : ∑ k ∈ range (Pn + bn), L sb k * (if k < Pn then L sz k - 2 * c k else 0) = ∑ k ∈ range Pn, L sb k * (L sz k - 2 * c k) := by
    simp only [sum_range_add, if_neg (Nat.not_lt.2 (Nat.le_add_right _ _)), mul_zero, sum_const_zero, add_zero]
    --> ⊢ (∑ k ∈ range Pn, …) = …
    exact sum_congr rfl fun k h => by rw [if_pos (mem_range.1 h)]
  simp only [e1, e2, mul_add, sum_add_distrib, e3, mul_sub, sum_sub_distrib, mul_left_comm _ (2:ℝ), ← mul_sum, ← pow_two] at ps
  --> ps : 0 ≤ -bf bn bn mQ (L sA) (L sA) - (2 * ∑ i ∈ range (Pn + bn), L sb i * ∑ q ∈ range bn, mX i q * L sA q + ∑ x ∈ range (Pn + bn), L sb x * ∑ q ∈ range (Pn + bn), mC x q * L sb q + (∑ x ∈ range Pn, L sb x * L sz x - 2 * ∑ i ∈ range Pn, L sb i * c i)) - ∑ x ∈ range sm, L sPi x ^ 2
  have sq := sum_le_sum (s := range sm) fun m _ => two_mul_le_add_sq (L sPi m) (∫ x, PF m x * v x)
  --> sq : ∑ i ∈ range sm, 2 * L sPi i * ∫ (x : Space), PF i x * v x ≤ ∑ i ∈ range sm, (L sPi i ^ 2 + (∫ (x : Space), PF i x * v x) ^ 2)
  simp only [mul_assoc, ← mul_sum, sum_add_distrib] at sq
  --> sq : 2 * ∑ i ∈ range sm, L sPi i * ∫ (x : Space), PF i x * v x ≤ ∑ x ∈ range sm, L sPi x ^ 2 + ∑ x ∈ range sm, (∫ (x_1 : Space), PF x x_1 * v x_1) ^ 2
  unfold bf at co ps; /-> co : … - ∑ i ∈ range bn, L sA i * ∑ j ∈ range bn, mQ i j * L sA j - 2 * ∑ i ∈ range (Pn + bn), L sb i * ∑ j ∈ range bn, mX i j * L sA j - ∑ i ∈ range (Pn + bn), L sb i * ∑ j ∈ range (Pn + bn), mC i j * L sb j ≤ …;  ps : 0 ≤ -∑ i ∈ range bn, L sA i * ∑ j ∈ range bn, mQ i j * L sA j - … - ∑ x ∈ range sm, L sPi x ^ 2 -/ linarith

set_option maxHeartbeats 1000000 in
theorem final (o : Ok) (X : ∀ x, XOK x) (K : Ker.Facts) (F : Spe.Facts) (E : En 29 ≤ nuclearRepulsion nuclei + -299.744) : quantity < ion := by
  have k0 := o.kap
  --> k0 : 0 < kap
  have P x : 0 < Ph x := by linarith [(X x).p]
  have nn {e : ℝ} (h : e = 0 ∨ 1/30000 ≤ e) : 0 ≤ e := by rcases h with h | h <;> linarith
  have mP : Tempered Ph := .sum _ fun a _ => GS_m (C := fun _ => nx a) fun t h => nn (o.p t h)
  have mS : Tempered Se := .sum _ fun a _ => GS_m (C := fun _ => nx a) fun t h => nn (o.s t h)
  have mU : Tempered Uu := .sum _ fun a _ => .sum _ fun l hl => .sum _ fun e he => .sum _ fun i _ => .sum _ fun j _ => (Tempered.const _).mul (by
    --> a : ℕ;  x✝² : a ∈ range 4;  l : ℕ;  hl : l ∈ range 7;  e : ℕ;  he : e ∈ range (kn l);  i : ℕ
    --> x✝¹ : i ∈ range (l + 1);  j : ℕ;  x✝ : j ∈ range (l - i + 1)
    --> ⊢ Tempered (G3 i j (l - i - j) (ke e) (vec (nx a)))
    rw [funext (G3_eq _ _ _ _ _)]; /-> ⊢ Tempered fun x => (x.ofLp 0 - (vec (nx a)).ofLp 0) ^ i * (x.ofLp 1 - (vec (nx a)).ofLp 1) ^ j * (x.ofLp 2 - (vec (nx a)).ofLp 2) ^ (l - i - j) * gs (ke e) (vec (nx a)) x -/ exact Tempered.mul (by fun_prop) (gs_m (nn (.inr (o.k l (mem_range.1 hl) e (mem_range.1 he)))) _))
  have sP : ContDiff ℝ (⊤ : ℕ∞) Ph := by unfold Ph; /-> ⊢ ContDiff ℝ ↑⊤ fun x => ∑ a ∈ range 4, ∑ e ∈ range pn, pt a e * gs (pe e) (vec (nx a)) x -/ fun_prop
  obtain ⟨w, hw⟩ : ∃ w : Space → ℝ, ∀ x, (Ph x)⁻¹ = w x := ⟨_, fun _ => rfl⟩
  have mw : Tempered w := funext hw ▸ mP.inv (by norm_num) fun x => (X x).p.le
  have sw : ContDiff ℝ (⊤ : ℕ∞) w := funext hw ▸ sP.inv fun x => (P x).ne'
  have w0 x : 0 < w x := hw x ▸ inv_pos.2 (P x)
  have w1 x : w x ≤ 100 := by rw [← hw]; grw [← (X x).p]; /-> ⊢ (1 / 100)⁻¹ ≤ 100 -/ norm_num
  have dw v x : pd v w x = - w x ^ 2 * pd v Ph x := by
    rw [← funext hw, pd_comp (hasDerivAt_inv (P x).ne') (sP.differentiable (by simp) x)]; /-> ⊢ -(Ph x ^ 2)⁻¹ * pd v Ph x = -(fun x => (Ph x)⁻¹) x ^ 2 * pd v Ph x -/ simp
  have wU : Weight UW := by
    obtain ⟨y, hy⟩ : ∃ w : Space → ℝ, ∀ x, (1 + kap * Ph x)⁻¹ = w x := ⟨_, fun _ => rfl⟩
    have my : Tempered y := funext hy ▸ Tempered.inv (a := 1) (by fun_prop) (by simp) fun x => by nlinarith [P x]
    unfold UW; simp only [hy, hw]; apply Slow.weight; /-> ⊢ Slow fun x => y x * (chem * Ph x - ion * (1 - kap * Ph x) - Uu x + Se x * w x / 2) + (y x * w x) ^ 2 * gradSq Ph x / 8 -/ fun_prop
  have a0 x : 0 < w x + kap := add_pos (w0 x) k0
  have ms : Tempered fun x => √(w x + kap) := Tempered.sqrt (by fun_prop) k0 fun x => by linarith [w0 x]
  have tP m : Trial (PF m) := LC_t _ (tbg F)
  refine upper (w := w) (u := fun x => w x * Uu x - w x ^ 2 * Se x / 2 - chem) (Z := 30 * chem - zsq / 2) (B := (100 ^ 2) ^ 2 * 1000000) (m := sm) (f := fun m x => PF m x * √(w x + kap))
    mw sw (by fun_prop) k0 (fun x => by rw [← hw, ← one_div, le_div_iff₀ (P x)]; exact (X x).k.le) w1 (fun x k => ?_) E (fun x d => ?_) (fun m => ((tP m).mul_tempered ms).rapid) (fun u tu => ?_) ?_
  --> x : Space;  k : Fin 3  ⊢ pd (unit k) w x ^ 2 ≤ (100 ^ 2) ^ 2 * 1000000
  · have : pd (unit k) Ph x ^ 2 ≤ 1000000 := (single_le_sum (f := fun k => pd (unit k) Ph x ^ 2) (fun _ _ => sq_nonneg _) (mem_univ k)).trans (X x).g.le
    have := (w0 x).le; have := w1 x
    --> this✝ : 0 ≤ w x;  this : w x ≤ 100
    rw [dw, mul_pow, neg_sq]; /-> ⊢ (w x ^ 2) ^ 2 * pd (unit k) Ph x ^ 2 ≤ (100 ^ 2) ^ 2 * 1000000 -/ gcongr
  --> x : Config 30;  d : ∀ (i j : Fin 30), i ≠ j → x i ≠ x j
  --> ⊢ ∑ i, (w (x i) * Uu (x i) - w (x i) ^ 2 * Se (x i) / 2 - chem) + (30 * chem - zsq / 2) ≤ ∑ i, w (x i) * ∑ j, 1 / ‖x i - x j‖
  · have := pairs o (kernel o K) P x d
    --> this : ∑ i, ((Ph (x i))⁻¹ * Uu (x i) - (Ph (x i))⁻¹ ^ 2 * Se (x i) / 2) - zsq / 2 ≤ ∑ i, (Ph (x i))⁻¹ * ∑ j, 1 / ‖x i - x j‖
    simp only [hw] at this
    --> this : ∑ x_1, (w (x x_1) * Uu (x x_1) - w (x x_1) ^ 2 * Se (x x_1) / 2) - zsq / 2 ≤ ∑ x_1, w (x x_1) * ∑ j, 1 / ‖x x_1 - x j‖
    rw [sum_sub_distrib, sum_const, card_univ, Fintype.card_fin, nsmul_eq_mul]; push_cast; /-> ⊢ ∑ x_1, (w (x x_1) * Uu (x x_1) - w (x x_1) ^ 2 * Se (x x_1) / 2) - 30 * chem + (30 * chem - zsq / 2) ≤ ∑ i, w (x i) * ∑ j, 1 / ‖x i - x j‖ -/ linarith
  --> u : Space → ℝ;  tu : Test u
  --> ⊢ 0 ≤ (∫ (y : Space), one (fun y => w y + kap) (fun y => w y * Uu y - w y ^ 2 * Se y / 2 - chem + ion * (w y - kap) - (w y + kap) * Vn y) u y) + ∑ j ∈ range sm, (∫ (y : Space), PF j y * √(w y + kap) * u y) ^ 2
  · have sa : ContDiff ℝ (⊤ : ℕ∞) fun x => w x + kap := by fun_prop
    have tv := tu.smooth_mul (sa.sqrt fun x => (a0 x).ne')
    --> tv : Test fun x => √(w x + kap) * u x
    refine (spec o X F wU tv).trans_eq (congrArg₂ _ ?_ (by simp only [mul_assoc]))
    --> ⊢ (∫ (x : Space), gradSq (fun x => √(w x + kap) * u x) x) / 2 - ∫ (x : Space), (UW x + Vn x) * (√(w x + kap) * u x) ^ 2 = ∫ (y : Space), …
    rw [← integral_div, ← integral_sub ((Rapid.gradSq tv.trial).integrable.div_const _) ((wU.add Vn_w).mul_rapid (tv.rapid.pow 2)).integrable]
    --> ⊢ ∫ (a : Space), gradSq (fun x => √(w x + kap) * u x) a / 2 - (UW a + Vn a) * (√(w a + kap) * u a) ^ 2 = …
    refine congrArg _ (funext fun x => ?_)
    --> x : Space
    --> ⊢ gradSq (fun x => √(w x + kap) * u x) x / 2 - (UW x + Vn x) * (√(w x + kap) * u x) ^ 2 = one (fun y => w y + kap) … u x
    rw [toOne (sa.differentiable (by simp)) a0 tu, mul_pow, sq_sqrt (a0 x).le]
    --> ⊢ … - (UW x + Vn x) * ((w x + kap) * u x ^ 2) = gradSq (fun x => √(w x + kap) * u x) x / 2 - (gradSq (fun x => w x + kap) x / (8 * (w x + kap)) - (w x * Uu x - w x ^ 2 * Se x / 2 - chem + ion * (w x - kap) - (w x + kap) * Vn x)) * u x ^ 2
    have p2 v y : pd v (fun y => w y + kap) y = pd v w y := by simp [pd]
    have g : gradSq (fun y => w y + kap) x = w x ^ 4 * gradSq Ph x := by simp only [gradSq, p2, dw, Fin.sum_univ_three]; /-> ⊢ (-w x ^ 2 * pd (unit 0) Ph x) ^ 2 + (-w x ^ 2 * pd (unit 1) Ph x) ^ 2 + (-w x ^ 2 * pd (unit 2) Ph x) ^ 2 = w x ^ 4 * (pd (unit 0) Ph x ^ 2 + pd (unit 1) Ph x ^ 2 + pd (unit 2) Ph x ^ 2) -/ ring
    rw [g, UW, ← hw x]; have := P x
    --> this : 0 < Ph x
    --> ⊢ … - ((1 + kap * Ph x)⁻¹ * (chem * Ph x - ion * (1 - kap * Ph x) - Uu x + Se x * (Ph x)⁻¹ / 2) + ((1 + kap * Ph x)⁻¹ * (Ph x)⁻¹) ^ 2 * gradSq Ph x / 8 + Vn x) * (((Ph x)⁻¹ + kap) * u x ^ 2) = … - ((Ph x)⁻¹ ^ 4 * gradSq Ph x / (8 * ((Ph x)⁻¹ + kap)) - ((Ph x)⁻¹ * Uu x - (Ph x)⁻¹ ^ 2 * Se x / 2 - chem + ion * ((Ph x)⁻¹ - kap) - ((Ph x)⁻¹ + kap) * Vn x)) * u x ^ 2
    congr 1; field_simp; /-> ⊢ (Ph x * (1 + kap * Ph x) * (Ph x * (Ph x * chem - ion * (1 - kap * Ph x) - Uu x) * 2 + Se x) * 8 + 2 * gradSq Ph x + Ph x ^ 2 * (1 + kap * Ph x) ^ 2 * 2 * 8 * Vn x) * u x ^ 2 = u x ^ 2 * (2 * gradSq Ph x - Ph x * (1 + kap * Ph x) * 8 * (Ph x * Uu x * 2 - Se x - Ph x ^ 2 * chem * 2 + Ph x * ion * (1 - kap * Ph x) * 2 - Ph x * (1 + kap * Ph x) * 2 * Vn x)) -/ ring
  --> ⊢ 0 < 30 * chem - zsq / 2 - 2 * kap * (-299.744 - ion) - 2 * ∑ j ∈ range sm, ∫ (y : Space), (PF j y * √(w y + kap)) ^ 2
  · refine F.2.2.2.2.2.1.trans_le (sub_le_sub_left (mul_le_mul_of_nonneg_left (sum_le_sum fun m _ => ?_) two_pos.le) _)
    --> m : ℕ;  x✝ : m ∈ range sm
    --> ⊢ ∫ (y : Space), (PF m y * √(w y + kap)) ^ 2 ≤ ∑ p ∈ range bn, sV m p * ∑ q ∈ range bn, mD p q * sV m q
    have d : Tempered fD := GS_m (nnOf o.D)
    refine le_trans ?_ (B2_LC (M := mD) d (tbg F) (tbg F) (fun p hp q hq => (triS Dc Dx (nnOf o.D) (F.1 (Pn + p) (by omega)) (F.1 (Pn + q) (by omega)) _ _).1) (sV m) (sV m)).le
    --> ⊢ ∫ (y : Space), (PF m y * √(w y + kap)) ^ 2 ≤ B2 fD (LC bn (sV m) bg) (LC bn (sV m) bg)
    refine integral_mono (((tP m).mul_tempered ms).rapid.pow 2).integrable (((tP m).mul_tempered (tP m).tempered).tempered_mul d).integrable fun x => ?_
    --> x : Space  ⊢ (PF m x * √(w x + kap)) ^ 2 ≤ fD x * (LC bn (sV m) bg x * LC bn (sV m) bg x)
    have := (X x).D.le; rw [hw] at this
    --> this : w x + kap ≤ fD x
    simp only [mul_pow, sq_sqrt (a0 x).le]; change _ ≤ _ * (PF m x * PF m x)
    --> ⊢ PF m x ^ 2 * (w x + kap) ≤ fD x * (PF m x * PF m x)
    linear_combination PF m x ^ 2 * this
end W
end
end

-- Module Main
def Main.Facts : Prop :=
  ((Numerics.«ion») ≤ (2.03 : ℝ)) ∧
  True
theorem Facts.HF (h : _root_.Facts) : HF.Facts :=
  ⟨h.1, h.2.1, h.2.2.1, trivial⟩
theorem Facts.Par (h : _root_.Facts) : Par.Facts := …  -- left out, as it's much like another proof
theorem Facts.Ker (h : _root_.Facts) : Ker.Facts := …  -- left out, as it's much like another proof
theorem Facts.Spa (h : _root_.Facts) : Spa.Facts :=
  ⟨h.2.2.2.2.2.2.2.2.2.2.2.2.2.2.2.2.2.2.1, h.2.2.2.2.2.2.2.2.2.2.2.2.2.2.2.2.2.2.2.1, h.2.2.2.2.2.2.2.2.2.2.2.2.2.2.2.2.2.2.2.2.1, h.2.2.2.2.2.2.2.2.2.2.2.2.2.2.2.2.2.2.2.2.2.1, h.2.2.2.2.2.2.2.2.2.2.2.2.2.2.2.2.2.2.2.2.2.2.1, trivial⟩
theorem Facts.Spe (h : _root_.Facts) : Spe.Facts :=
  ⟨h.2.2.2.2.2.2.2.2.2.2.2.2.2.2.2.2.2.2.2.2.2.2.2.1, h.2.2.2.2.2.2.2.2.2.2.2.2.2.2.2.2.2.2.2.2.2.2.2.2.1, h.2.2.2.2.2.2.2.2.2.2.2.2.2.2.2.2.2.2.2.2.2.2.2.2.2.1, h.2.2.2.2.2.2.2.2.2.2.2.2.2.2.2.2.2.2.2.2.2.2.2.2.2.2.1, h.2.2.2.2.2.2.2.2.2.2.2.2.2.2.2.2.2.2.2.2.2.2.2.2.2.2.2.1, h.2.2.2.2.2.2.2.2.2.2.2.2.2.2.2.2.2.2.2.2.2.2.2.2.2.2.2.2.1, h.2.2.2.2.2.2.2.2.2.2.2.2.2.2.2.2.2.2.2.2.2.2.2.2.2.2.2.2.2.1, trivial⟩
theorem Facts.Main (h : _root_.Facts) : Main.Facts :=
  ⟨h.2.2.2.2.2.2.2.2.2.2.2.2.2.2.2.2.2.2.2.2.2.2.2.2.2.2.2.2.2.2.1, trivial⟩
section
theorem main : Facts → Claim (0) ∧ ¬Claim (2.03) := fun h =>
  ⟨W.lower, not_le.2 ((W.final (W.ok h.Par) (W.space (W.ok h.Par) h.Spa) h.Ker h.Spe (W.hf h.HF)).trans_le h.Main.1)⟩
end
```
